# Nine electrons on a ring: bounds proved in Lean

## Problem

I want a rigorous lower bound on the ground-state energy of nine electrons with parallel spins on an infinitely thin ring with a radius R of 15 bohr. They repel each other across the ring, so that in atomic units H = -∑ (∂/∂θ)²/(2R²) plus, for each pair, the inverse of the chord 2R |sin((θ - θ')/2)| between them. This is Loos and Gill's ringium, a finite uniform electron gas in one dimension and a model of a quantum ring. At this density the electrons are close to forming a Wigner crystal. The known value, from my own diffusion Monte Carlo calculation, is 2.305878 hartree.

For this problem, please use Barta's inequality, by which the energy is at least the lowest local energy Hφ/φ of any function φ that is positive wherever no two electrons meet, and give the tightest bound that it can give.

## Result

The exact value is between 2.305877000101056779 and 2.305879206632268250. The bounds differ by 9.6e-7 of the upper one. The proof may go beyond the method asked for, which alone could give a much weaker bound.

## The claim in Lean 4

```lean
import Mathlib

open MeasureTheory

/-- The number of electrons. -/
abbrev electrons : ℕ := 9

/-- The radius of the ring. -/
noncomputable def radius : ℝ := 15

/-- The angle of each electron. -/
abbrev Angles := Fin electrons → ℝ

/-- The arrangements in which every angle is between 0 and 2π. -/
def oneTurn : Set Angles :=
  Set.Icc 0 fun _ => 2 * Real.pi

noncomputable def kinetic (ψ : Angles → ℝ) (θ : Angles) : ℝ :=
  ∑ i, fderiv ℝ ψ θ (Pi.single i 1) ^ 2 / (2 * radius ^ 2)

/-- The Coulomb energy of electrons at the angles `θ`. -/
noncomputable def potential (θ : Angles) : ℝ :=
  ∑ i, ∑ j ∈ Finset.Iio i, 1 / (2 * radius * |Real.sin ((θ i - θ j) / 2)|)

/-- Every periodic, antisymmetric state has energy at least `bound`. -/
def Claim (bound : ℝ) : Prop :=
  ∀ ψ : Angles → ℝ, ContDiff ℝ (⊤ : ℕ∞) ψ → (∀ i θ, ψ (θ + Pi.single i (2 * Real.pi)) = ψ θ) →
    (∀ i j : Fin electrons, i ≠ j → ∀ θ, ψ (θ ∘ Equiv.swap i j) = -ψ θ) →
    bound * ∫ θ in oneTurn, ψ θ ^ 2 ≤ ∫ θ in oneTurn, (kinetic ψ θ + potential θ * ψ θ ^ 2)
```

## Numerical facts

These assertions were checked in ball arithmetic. The proof assumes them, as the proposition `Facts` about exact real numbers, with their definitions in the namespace `Numerics`. A body of `...` stands for an array in the certificate.

```python
# Barta's inequality for ringium. See solver/README.md. Lengths are in units of the mean gap.
bits = 128
N = 9
coupling = 4 * pi * 15 / N
NB = 2  # Certificate 0 bounds a local energy from below. Certificate 1 bounds another from above.

def ind(a: Nat, b: Nat) -> Nat:
    return 1 if a == b else 0

# ---- P(s) = kap cot(kap s) is 1/s plus a polynomial, to within HE, for 0 < s <= N.
kap = pi / (2 * N)
NH = 64
@table(NH + 3, 2)
def trig(n: Nat, w: Nat) -> Real:
    return real(1 - w) if n == 0 else (-trig(n - 1, 1) / n if w == 0 else trig(n - 1, 0) / n)
@table(NH)
def hco(n: Nat) -> Real:
    return trig(n + 1, 0) - trig(n + 2, 1) - sum(hco(i) * trig(n + 1 - i, 1) for i in range(n))
def hres(k: Nat) -> Real:
    return (trig(k + 1, 0) - trig(k + 2, 1) if k < NH else 0) - sum(hco(i) * trig(j + 1, 1) if i + j == k else 0 for i in range(NH) for j in range(NH))
HE = kap * 2 * (sum(abs(hres(k)) * 1.58 ** k for k in range(NH + NH)) + 8 * 1.58 ** NH / factorial(NH) * (1 + sum(abs(hco(k)) * 1.58 ** k for k in range(NH))))
@table(NH, NH)
def binom(n: Nat, k: Nat) -> Real:
    return choose(n, k)
@table(NH, NH)
def hbin(n: Nat, k: Nat) -> Real:
    return kap * hco(n) * binom(n, k) * kap ** k
@table(100)
def sg(n: Nat) -> Real:
    return (-1) ** n

# ---- Functions of one arc s of l gaps: polynomials in (s - l)/(s + shift(l)) plus multiples of P(s), and derivatives.
def shift(l: Nat) -> Real: ...
def NF() -> Nat: ...
def ND() -> Nat: ...
def flen(f: Nat) -> Nat: ...
def fco(f: Nat, n: Nat) -> Real: ...
def fpole(f: Nat) -> Real: ...
@table(3, NF(), NH)
def co(d: Nat, f: Nat, n: Nat) -> Real:
    return 0 if flen(f) + d <= n else (fco(f, n) if d == 0 else (n + 1) * co(d - 1, f, n + 1) - 2 * n * co(d - 1, f, n) + (n - 1) * co(d - 1, f, n - 1))
def rho(f: Nat) -> Real:
    return coupling if f == 2 else fpole(f)
assert flen(0) == 1 and fco(0, 0) == 1 and fpole(0) == 0 and flen(1) == 0 and fpole(1) == 1 and flen(2) == 0

# ---- Tensors: sums of products of three such functions. The code 27 T + d0 + 3 d1 + 9 d2 stands for a derivative.
def tfun(T: Nat, a: Nat) -> Nat: ...
def tmax(T: Nat, a: Nat) -> Nat: ...
def tstart(T: Nat, a: Nat) -> Nat: ...
def tlen(T: Nat, a: Nat) -> Nat: ...
def tn1(T: Nat, i: Nat) -> Nat: ...
def tn2(T: Nat, i: Nat, j: Nat) -> Nat: ...
def toff(T: Nat, i: Nat, j: Nat) -> Nat: ...
def tco(e: Nat) -> Real: ...
def order(z: Nat, a: Nat) -> Nat:
    return z % 3 if a == 0 else (z // 3 % 3 if a == 1 else z // 9 % 3)
def single(T: Nat) -> Nat:
    return 1 if tmax(T, 0) == 1 and tn1(T, 0) == 1 and tn2(T, 0, 0) == 1 and tfun(T, 0) == 0 and tfun(T, 1) == 0 and tco(toff(T, 0, 0)) == 1 else 0
def bounded(T: Nat) -> Nat:
    return 1 if all(j < tmax(T, 1) and tn2(T, i, j) <= tmax(T, 2) for i in range(tmax(T, 0)) for j in range(tn1(T, i))) else 0
assert single(0) == 1 and tfun(0, 2) == 0
assert all(single(w * N + k + 1) == 1 and tfun(w * N + k + 1, 2) == w + 1 and tstart(w * N + k + 1, 2) == 0 and tlen(w * N + k + 1, 2) == k + 1 for w in range(2) for k in range(N - 1))

# ---- Monomials in m <= 4 variables, sorted by degree, and the lists that multiply them.
def top(m: Nat) -> Nat: ...
def first(m: Nat, d: Nat) -> Nat: ...
def ex(m: Nat, a: Nat, v: Nat) -> Nat: ...
def rank(m: Nat, a: Nat, b: Nat, c: Nat, d: Nat) -> Nat: ...
def cap(m: Nat, v: Nat) -> Nat: ...
def kinds(m: Nat) -> Nat: ...
def uses(k: Nat, v: Nat) -> Nat: ...
def allowed(m: Nat, k: Nat, a: Nat) -> Nat: ...
def mcount(m: Nat, k: Nat, c: Nat) -> Nat: ...
def moff(m: Nat, k: Nat, c: Nat) -> Nat: ...
def mleft(e: Nat) -> Nat: ...
def mright(e: Nat) -> Nat: ...
def deg(m: Nat, a: Nat) -> Nat:
    return ex(m, a, 0) + ex(m, a, 1) + ex(m, a, 2) + ex(m, a, 3)
def times(m: Nat, a: Nat, b: Nat) -> Nat:
    return rank(m, ex(m, a, 0) + ex(m, b, 0), ex(m, a, 1) + ex(m, b, 1), ex(m, a, 2) + ex(m, b, 2), ex(m, a, 3) + ex(m, b, 3))
def place(m: Nat, k: Nat, a: Nat, b: Nat) -> Nat:
    return sum(ex(m, a, v) * prod(1 + uses(k, w) * (ex(m, a, w) + ex(m, b, w)) for w in range(v)) for v in range(4))
def size(m: Nat) -> Nat:
    return first(m, top(m) + 1)
assert all(first(m, 0) == 0 and first(m, 1) == 1 and 1 <= top(m) and 0 < kinds(m) and all(first(m, d) <= first(m, d + 1) and first(m, d + 1) <= size(m) and all((a < first(m, d + 1) and deg(m, a) <= d) or (first(m, d + 1) <= a and d < deg(m, a)) for a in range(size(m))) for d in range(top(m) + 1)) for m in range(5))
assert all(allowed(m, 0, a) == 1 and rank(m, ex(m, a, 0), ex(m, a, 1), ex(m, a, 2), ex(m, a, 3)) == a and all(ex(m, a, v) < cap(m, v) for v in range(4)) for m in range(5) for a in range(size(m)))
assert all(top(m) < a + b + c + d or (rank(m, a, b, c, d) < size(m) and ex(m, rank(m, a, b, c, d), 0) == a and ex(m, rank(m, a, b, c, d), 1) == b and ex(m, rank(m, a, b, c, d), 2) == c and ex(m, rank(m, a, b, c, d), 3) == d) for m in range(5) for a in range(cap(m, 0)) for b in range(cap(m, 1)) for c in range(cap(m, 2)) for d in range(cap(m, 3)))
def splits(m: Nat, k: Nat, c: Nat, e: Nat, a: Nat, b: Nat) -> Nat:
    return 1 if a < size(m) and b < size(m) and allowed(m, k, a) == 1 and times(m, a, b) == c and place(m, k, a, b) == e and all(ex(m, c, v) == ex(m, a, v) + ex(m, b, v) for v in range(4)) else 0
assert all(splits(m, k, c, e, mleft(moff(m, k, c) + e), mright(moff(m, k, c) + e)) == 1 for m in range(5) for k in range(kinds(m)) for c in range(size(m)) for e in range(mcount(m, k, c)))
assert all(allowed(m, k, a) != 1 or top(m) < deg(m, a) + deg(m, b) or (times(m, a, b) < size(m) and place(m, k, a, b) < mcount(m, k, times(m, a, b)) and mleft(moff(m, k, times(m, a, b)) + place(m, k, a, b)) == a and mright(moff(m, k, times(m, a, b)) + place(m, k, a, b)) == b) for m in range(5) for k in range(kinds(m)) for a in range(size(m)) for b in range(size(m)))

# ---- Patterns: the powers of three sums of variables, multiplied out.
def NP() -> Nat: ...
def pdim(p: Nat) -> Nat: ...
def pvar(p: Nat, a: Nat, v: Nat) -> Real: ...
def ecount(p: Nat, a: Nat) -> Nat: ...
def eoff(p: Nat, a: Nat) -> Nat: ...
def efrom(e: Nat) -> Nat: ...
def emul(e: Nat) -> Real: ...
def tri(b: Nat, a: Nat) -> Nat: ...
def ntri(p: Nat) -> Nat: ...
def expand(p: Nat, g: Nat, a: Nat, b: Nat, c: Nat) -> Real:
    return sum(emul(eoff(p, g) + e) if tri(efrom(eoff(p, g) + e), 0) == a and tri(efrom(eoff(p, g) + e), 1) == b and tri(efrom(eoff(p, g) + e), 2) == c else 0 for e in range(ecount(p, g)))
def linear(p: Nat, a: Nat, g: Nat) -> Real:
    return 0 if 4 < g or g == 0 else pvar(p, a, g - 1)
def raised(p: Nat, m: Nat, s: Nat, g: Nat, a: Nat, b: Nat, c: Nat) -> Real:
    o = moff(m, 0, g)
    return sum(0 if 4 < mleft(o + e) or linear(p, s, mleft(o + e)) == 0 else linear(p, s, mleft(o + e)) * expand(p, mright(o + e), a, b, c) for e in range(mcount(m, 0, g)))
assert all(pvar(p, a, v) == 0 or (v + 1 < size(pdim(p)) and all(ex(pdim(p), v + 1, w) == ind(v, w) for w in range(4))) for p in range(NP()) for a in range(3) for v in range(4))
assert all(tri(efrom(eoff(p, g) + e), 0) + tri(efrom(eoff(p, g) + e), 1) + tri(efrom(eoff(p, g) + e), 2) == deg(pdim(p), g) for p in range(NP()) for g in range(size(pdim(p))) for e in range(ecount(p, g)))
def recurs(p: Nat, g: Nat, a: Nat, b: Nat, c: Nat) -> Real:
    return raised(p, pdim(p), 0, g, a - 1, b, c) if a != 0 else (raised(p, pdim(p), 1, g, a, b - 1, c) if b != 0 else (raised(p, pdim(p), 2, g, a, b, c - 1) if c != 0 else 1))
assert all(expand(p, g, a, b, deg(pdim(p), g) - a - b) == recurs(p, g, a, b, deg(pdim(p), g) - a - b) for p in range(NP()) for g in range(size(pdim(p))) for a in range(deg(pdim(p), g) + 1) for b in range(deg(pdim(p), g) + 1 - a))

# ---- Kernels: on [-1, 1], the powers of t are (almost) a nonnegative combination of kcount fixed vectors.
def NK() -> Nat: ...
def kcount(k: Nat) -> Nat: ...
def kpowers(k: Nat) -> Nat: ...
def khalf(k: Nat) -> Nat: ...
def kmax(k: Nat, n: Nat) -> Real: ...
def kvecs(k: Nat, j: Nat, n: Nat, h: Nat) -> Real: ...
def kroots(k: Nat, j: Nat, w: Nat, n: Nat, h: Nat) -> Real: ...
@table(NK(), 40, kpowers(NK() - 1))
def kvec(k: Nat, j: Nat, n: Nat) -> Real:
    return kvecs(k, j, n, 0) + kvecs(k, j, n, 1)
def kroot(k: Nat, j: Nat, w: Nat, n: Nat) -> Real:
    return kroots(k, j, w, n, 0) + kroots(k, j, w, n, 1)
def ksquare(k: Nat, j: Nat, w: Nat, s: Nat, n: Nat) -> Real:
    return sum(kroot(k, j, w, a) * kroot(k, j, w, b) if a + b + s == n else 0 for a in range(khalf(k)) for b in range(khalf(k)))
@table(NK(), 40, 64)
def kpoly(k: Nat, j: Nat, n: Nat) -> Real:
    return ksquare(k, j, 0, 0, n) + ksquare(k, j, 1, 0, n) - ksquare(k, j, 1, 2, n)
assert all(kpowers(k) <= 2 * khalf(k) + 2 and all(sum(abs(sum(kpoly(k, j, n) * kvec(k, j, e) for j in range(kcount(k))) - ind(n, e)) for n in range(2 * khalf(k) + 2)) <= 0.00000001 for e in range(kpowers(k))) for k in range(NK()))
assert all(abs(kvec(k, j, n)) <= kmax(k, n) for k in range(NK()) for j in range(kcount(k)) for n in range(kpowers(k)))

# ---- Regions. A region's share of the local energy is a sum of products of two groups. A group is a sum of atoms.
# An atom is a derivative of a tensor, at some place on the ring.
def NR() -> Nat: ...
def rsign(r: Nat) -> Real: ...
def rdim(r: Nat) -> Nat: ...
def label(r: Nat, i: Nat) -> Nat: ...
def nprod(r: Nat) -> Nat: ...
def gcount(r: Nat, g: Nat) -> Nat: ...
def goff(r: Nat, g: Nat) -> Nat: ...
def gatom(e: Nat) -> Nat: ...
def gco(e: Nat) -> Real: ...
def pclass(r: Nat, j: Nat) -> Nat: ...
def pkind(r: Nat, j: Nat, o: Nat) -> Nat: ...
def natom(r: Nat) -> Nat: ...
def acode(r: Nat, A: Nat) -> Nat: ...
def aplace(r: Nat, A: Nat) -> Nat: ...
def aclass(r: Nat, A: Nat, c: Nat) -> Nat: ...
def apole(r: Nat, A: Nat) -> Nat: ...
def aarc(r: Nat, A: Nat, a: Nat) -> Nat: ...
def afun(r: Nat, A: Nat, a: Nat) -> Nat: ...
def apat(r: Nat, A: Nat, o: Nat) -> Nat: ...
def narc(r: Nat) -> Nat: ...
def ulen(r: Nat, u: Nat) -> Nat: ...
def umask(r: Nat, u: Nat, j: Nat) -> Nat: ...
def nfun(r: Nat, l: Nat) -> Nat: ...
def nused(r: Nat, l: Nat) -> Nat: ...
def lfun(r: Nat, l: Nat, f: Nat) -> Nat: ...
def lorder(r: Nat, l: Nat, f: Nat) -> Nat: ...
def nrow(r: Nat, w: Nat) -> Nat: ...
def arow(r: Nat, A: Nat) -> Nat: ...
def rowatom(r: Nat, x: Nat) -> Nat: ...
def subrow(r: Nat, x: Nat) -> Nat: ...
def parent(r: Nat, y: Nat) -> Nat: ...
# Lists of the partial sums that are worth storing, in order of degree.
def nstored(r: Nat, w: Nat, p: Nat) -> Nat: ...
def stored(r: Nat, w: Nat, x: Nat, a: Nat) -> Nat: ...
def where2(r: Nat, x: Nat, b: Nat, c: Nat) -> Nat: ...
def where3(r: Nat, A: Nat, b: Nat) -> Nat: ...
def nshared(r: Nat) -> Nat: ...
def rmax(r: Nat, w: Nat) -> Nat: ...
# A region whose mirror image is checked needs no check. One that is its own image is checked where one arc is at most another.
def skipped(r: Nat) -> Nat: ...
def half(r: Nat, w: Nat) -> Nat: ...
def image(r: Nat) -> Nat: ...
def centre(r: Nat) -> Nat: ...
def aimage(r: Nat, A: Nat) -> Nat: ...
def aswap(r: Nat, A: Nat) -> Nat: ...
# Intervals of one arc.
def nint(r: Nat) -> Nat: ...
def int0(r: Nat) -> Nat: ...
def ilen(i: Nat) -> Nat: ...
def imid(i: Nat) -> Real: ...
def irad(i: Nat) -> Real: ...
def ising(i: Nat) -> Nat: ...
def iterms(i: Nat) -> Nat: ...
# A tree of boxes for the ten distances in a region, the relations between them, and charts that pick four as variables.
def vmask(m: Nat, j: Nat, i: Nat) -> Real: ...
def relbase(m: Nat, j: Nat, k: Nat) -> Real: ...
def relco(m: Nat, j: Nat, k: Nat, a: Nat) -> Real: ...
def relvar(m: Nat, j: Nat, k: Nat, a: Nat) -> Nat: ...
def nchart(m: Nat) -> Nat: ...
def cvar(m: Nat, o: Nat, v: Nat) -> Nat: ...
def ebase(r: Nat, o: Nat, u: Nat) -> Real: ...
def eslope(r: Nat, o: Nat, u: Nat, v: Nat) -> Real: ...
def nnode(r: Nat) -> Nat: ...
def node0(r: Nat) -> Nat: ...
def low(t: Nat, j: Nat) -> Real: ...
def high(t: Nat, j: Nat) -> Real: ...
def kid(t: Nat, c: Nat) -> Nat: ...
def axis(t: Nat) -> Nat: ...
def cut(t: Nat) -> Real: ...
def hint(t: Nat, w: Nat) -> Nat: ...

def ikey(l: Nat, x: Real, y: Real, n: Nat) -> Real:
    return ((real(l * 100 + n) * 1024 + x) * 4294967296) + y
def ifind(n: Nat, a: Nat, b: Nat, key: Real) -> Nat:
    h = (a + b) // 2
    return a if n == 0 else (a if b <= a + 1 else (ifind(n - 1, h, b, key) if ikey(ilen(h), imid(h), irad(h), ising(h)) <= key else ifind(n - 1, a, h, key)))
def residue(r: Nat, A: Nat) -> Real:
    return rho(tfun(acode(r, A) // 27, 2)) if apole(r, A) == 1 else 0
def lowcut(t: Nat, c: Nat, j: Nat) -> Real:
    return cut(t) if c == 1 and j == axis(t) else low(t, j)
def highcut(t: Nat, c: Nat, j: Nat) -> Real:
    return cut(t) if c == 0 and j == axis(t) else high(t, j)
def atleast(m: Nat, t: Nat, c: Nat, j: Nat, k: Nat, s: Real) -> Real:
    return s * relbase(m, j, k) * N + sum(min(s * relco(m, j, k, a) * lowcut(t, c, relvar(m, j, k, a)), s * relco(m, j, k, a) * highcut(t, c, relvar(m, j, k, a))) for a in range(3))
def implied(m: Nat, t: Nat, c: Nat, j: Nat, s: Real, x: Real) -> Nat:
    return sum(1 if x <= atleast(m, t, c, j, k, s) else 0 for k in range(9))
def covers(r: Nat, t: Nat, c: Nat, j: Nat) -> Nat:
    return 1 if (low(t + kid(t, c), j) <= max(lowcut(t, c, j), lowcut(t, c, half(r, 0) if j == half(r, 1) else j)) or implied(rdim(r), t, c, j, 1, low(t + kid(t, c), j)) != 0) and (min(highcut(t, c, j), highcut(t, c, half(r, 1) if j == half(r, 0) else j)) <= high(t + kid(t, c), j) or implied(rdim(r), t, c, j, -1, -high(t + kid(t, c), j)) != 0) else 0
assert all(relvar(rdim(r), j, k, a) < 10 and all(vmask(rdim(r), j, label(r, i)) == relbase(rdim(r), j, k) + sum(relco(rdim(r), j, k, b) * vmask(rdim(r), relvar(rdim(r), j, k, b), label(r, i)) for b in range(3)) for i in range(N)) for r in range(NR()) for j in range(10) for k in range(9) for a in range(3))
assert all(all(cvar(rdim(r), o, v) < 10 for v in range(4)) and all(umask(r, u, label(r, i)) == ebase(r, o, u) + sum(eslope(r, o, u, v) * vmask(rdim(r), cvar(rdim(r), o, v), label(r, i)) for v in range(4)) for u in range(narc(r)) for i in range(N)) for r in range(NR()) for o in range(nchart(rdim(r))))
assert all(rdim(r) < 5 and abs(rsign(r)) == 1 and 0 < nnode(r) and all(low(node0(r), j) <= N * vmask(rdim(r), j, label(r, i)) and N * vmask(rdim(r), j, label(r, i)) <= high(node0(r), j) for j in range(10) for i in range(N)) for r in range(NR()))
assert all(kid(node0(r) + t, 0) == 0 or all(0 < kid(node0(r) + t, c) and t + kid(node0(r) + t, c) < nnode(r) and all(covers(r, node0(r) + t, c, j) == 1 for j in range(10)) for c in range(2)) for r in range(NR()) for t in range(nnode(r)))
def slot(r: Nat, A: Nat, a: Nat, T: Nat, u: Nat) -> Nat:
    return 1 if u < narc(r) and ulen(r, u) == tlen(T, a) and 0 < tlen(T, a) and tlen(T, a) <= N and afun(r, A, a) + tmax(T, a) <= nfun(r, tlen(T, a)) and all(sum(ind((aplace(r, A) + tstart(T, a) + k) % N, i) for k in range(tlen(T, a))) == umask(r, u, label(r, i)) for i in range(N)) else 0
def slotfun(r: Nat, A: Nat, a: Nat, T: Nat, i: Nat) -> Nat:
    return 1 if lfun(r, tlen(T, a), afun(r, A, a) + i) == tfun(T, a) + i and lorder(r, tlen(T, a), afun(r, A, a) + i) == order(acode(r, A), a) and (apole(r, A) == 1 or rho(tfun(T, a) + i) == 0) else 0
assert all(bounded(acode(r, A) // 27) == 1 and (apole(r, A) != 1 or (single(acode(r, A) // 27) == 1 and acode(r, A) % 27 == 0)) and all(slot(r, A, a, acode(r, A) // 27, aarc(r, A, a)) == 1 and all(slotfun(r, A, a, acode(r, A) // 27, i) == 1 for i in range(tmax(acode(r, A) // 27, a))) for a in range(3)) for r in range(NR()) for A in range(natom(r)))
assert all(gatom(goff(r, g) + e) < natom(r) and aclass(r, gatom(goff(r, g) + e), pclass(r, g // 2)) == 1 and (g % 2 == 0 or apole(r, gatom(goff(r, g) + e)) != 1) for r in range(NR()) for g in range(2 * nprod(r)) for e in range(gcount(r, g)))
assert all(rowatom(r, arow(r, A) + i) == A and all(parent(r, subrow(r, arow(r, A) + i) + j) == arow(r, A) + i for j in range(tn1(acode(r, A) // 27, i))) for r in range(NR()) for A in range(natom(r)) for i in range(tmax(acode(r, A) // 27, 0)))
assert all(flen(lfun(r, l, f)) + lorder(r, l, f) <= ND() for r in range(NR()) for l in range(N + 1) for f in range(nfun(r, l)))
def swapped(k: Nat, a: Nat) -> Nat:
    return k if a == 2 else (2 if a == k else a)
def dense(T: Nat, i: Nat, j: Nat, k: Nat) -> Real:
    return tco(toff(T, i, j) + k) if j < tn1(T, i) and k < tn2(T, i, j) else 0
def mirrored(r: Nat, A: Nat, B: Nat, S: Nat, T: Nat, w: Nat) -> Nat:
    return 1 if w < 3 and B < natom(image(r)) and all(dense(S, i, j, k) == (dense(T, k, j, i) if w == 0 else (dense(T, i, k, j) if w == 1 else dense(T, i, j, k))) for i in range(tmax(S, 0)) for j in range(tmax(S, 1)) for k in range(tmax(S, 2))) else 0
def matched(r: Nat, A: Nat, B: Nat, S: Nat, T: Nat, a: Nat, b: Nat) -> Nat:
    return 1 if tmax(T, b) == tmax(S, a) and tfun(T, b) == tfun(S, a) and tlen(T, b) == tlen(S, a) and order(acode(image(r), B), b) == order(acode(r, A), a) and (tlen(S, a) == N or (aplace(image(r), B) + tstart(T, b) + (aplace(r, A) + tstart(S, a)) + tlen(S, a)) % N == (centre(r) + 1) % N) else 0
def same(r: Nat, s: Nat) -> Nat:
    @table(2 * nprod(r), natom(s))
    def mine(g: Nat, A: Nat) -> Real:
        return sum(gco(goff(r, g) + e) if aimage(r, gatom(goff(r, g) + e)) == A else 0 for e in range(gcount(r, g)))
    @table(2 * nprod(s), natom(s))
    def other(g: Nat, A: Nat) -> Real:
        return sum(gco(goff(s, g) + e) if gatom(goff(s, g) + e) == A else 0 for e in range(gcount(s, g)))
    return 1 if all(sum(mine(2 * j, A) * mine(2 * j + 1, B) + mine(2 * j, B) * mine(2 * j + 1, A) for j in range(nprod(r))) == sum(other(2 * j, A) * other(2 * j + 1, B) + other(2 * j, B) * other(2 * j + 1, A) for j in range(nprod(s))) for A in range(natom(s)) for B in range(natom(s))) else 0
assert all(half(r, 0) < 10 and half(r, 1) < 10 and image(r) < NR() and (skipped(r) != 1 or (skipped(image(r)) != 1 and rsign(image(r)) == rsign(r))) and (half(r, 0) == half(r, 1) or (image(r) == r and all(vmask(rdim(r), half(r, w), label(r, i)) == vmask(rdim(r), half(r, 1 - w), label(r, (centre(r) + (N - 1) * i) % N)) for w in range(2) for i in range(N)))) for r in range(NR()))
assert all((skipped(r) != 1 and half(r, 0) == half(r, 1)) or (same(r, image(r)) == 1 and all(mirrored(r, A, aimage(r, A), acode(r, A) // 27, acode(image(r), aimage(r, A)) // 27, aswap(r, A)) == 1 and all(matched(r, A, aimage(r, A), acode(r, A) // 27, acode(image(r), aimage(r, A)) // 27, a, swapped(aswap(r, A), a)) == 1 for a in range(3)) for A in range(natom(r)))) for r in range(NR()))

def region(r: Nat) -> Nat:
    m = rdim(r)
    z = int0(r)
    # Taylor series, with remainders, of the functions of one arc on each interval.
    @table(nint(r), NH + 1)
    def RP(i: Nat, k: Nat) -> Real:
        return irad(z + i) ** k
    def den(i: Nat) -> Real:
        return imid(z + i) + shift(ilen(z + i))
    def num(i: Nat) -> Real:
        return imid(z + i) - ilen(z + i)
    @table(nint(r), 2, ND())
    def YP(i: Nat, w: Nat, n: Nat) -> Real:
        return (num(i) / den(i) if w == 0 else num(i) / den(i) - 1) ** n
    @table(nint(r), ND(), ND())
    def YB(i: Nat, n: Nat, j: Nat) -> Real:
        return binom(n, j + 1) * YP(i, 0, n - j - 1) * YP(i, 1, j + 1) if j < n and n < nused(r, ilen(z + i)) else 0
    @table(nint(r), rmax(r, 0) + 1)
    def YD(i: Nat, k: Nat) -> Real:
        return (-1 / den(i)) ** k
    @table(nint(r), ND(), rmax(r, 0) + 1)
    def Y0(i: Nat, n: Nat, k: Nat) -> Real:
        return 0 if iterms(z + i) <= k else (YP(i, 0, n) if k == 0 else sum(binom(k - 1, j) * YB(i, n, j) for j in range(min(n, k) if n < nused(r, ilen(z + i)) else 0)) * YD(i, k))
    @table(nint(r), ND() - 1)
    def YR(i: Nat, n: Nat) -> Real:
        return sum(abs(den(i) * Y0(i, n + 1, k) - num(i) * Y0(i, n, k) + (0 if k == 0 else Y0(i, n + 1, k - 1) - Y0(i, n, k - 1))) * RP(i, k) for k in range(iterms(z + i) + 1))
    @table(nint(r), ND())
    def YE(i: Nat, n: Nat) -> Real:
        return sum(YR(i, j) / (abs(den(i)) - irad(z + i)) * ((abs(num(i)) + irad(z + i)) / (abs(den(i)) - irad(z + i))) ** (n - 1 - j) for j in range(n))
    # On a singular interval, 1/s is replaced by a polynomial below it.
    def base(i: Nat) -> Real:
        return imid(z + i) + irad(z + i)
    @table(nint(r), NH)
    def MP(i: Nat, k: Nat) -> Real:
        return (kap * imid(z + i)) ** k
    @table(nint(r), NH)
    def PC(i: Nat, k: Nat) -> Real:
        return sum(hbin(n, k) * MP(i, n - k) for n in range(NH)) + ((-1 / imid(z + i)) ** k / imid(z + i) if ising(z + i) == 0 else sum(1 / base(i) * binom(n, k) * (-1 / base(i)) ** k * (1 - imid(z + i) / base(i)) ** (n - k) for n in range(ising(z + i))))
    @table(nint(r))
    def PE(i: Nat) -> Real:
        return HE + ((irad(z + i) / imid(z + i)) ** NH / (imid(z + i) - irad(z + i)) if ising(z + i) == 0 else 0) + sum(abs(PC(i, iterms(z + i) + k)) * RP(i, iterms(z + i) + k) for k in range(NH - iterms(z + i)))
    @table(N + 1, 3)
    def SC(l: Nat, d: Nat) -> Real:
        return (1 / (l + shift(l))) ** d
    def fcoef(i: Nat, d: Nat, f: Nat, k: Nat) -> Real:
        return SC(ilen(z + i), d) * sum(co(d, f, n) * Y0(i, n, k) for n in range(flen(f) + d)) + rho(f) * PC(i, k)
    def ferror(i: Nat, d: Nat, f: Nat) -> Real:
        return abs(SC(ilen(z + i), d)) * sum(abs(co(d, f, n)) * YE(i, n) for n in range(flen(f) + d)) + abs(rho(f)) * PE(i)
    @table(nint(r), rmax(r, 1), rmax(r, 0))
    def FC(i: Nat, f: Nat, k: Nat) -> Real:
        return fcoef(i, lorder(r, ilen(z + i), f), lfun(r, ilen(z + i), f), k) if f < nfun(r, ilen(z + i)) and k < iterms(z + i) else 0
    @table(nint(r), rmax(r, 1))
    def FE(i: Nat, f: Nat) -> Real:
        return ferror(i, lorder(r, ilen(z + i), f), lfun(r, ilen(z + i), f)) if f < nfun(r, ilen(z + i)) else 0
    @table(nint(r), rmax(r, 1), top(m) + 2)
    def TL(i: Nat, f: Nat, n: Nat) -> Real:
        return FE(i, f) + sum(abs(FC(i, f, n + k)) * RP(i, n + k) for k in range(iterms(z + i) - n)) if f < nfun(r, ilen(z + i)) else 0
    def interval(i: Nat) -> Nat:
        return 1 if irad(z + i) < abs(den(i)) and 0 < iterms(z + i) and iterms(z + i) <= NH and ising(z + i) <= NH and (ising(z + i) != 0 or irad(z + i) < imid(z + i)) else 0
    @table(nprod(r), narc(r))
    def RES(j: Nat, u: Nat) -> Real:
        return sum(gco(goff(r, 2 * j) + e) * residue(r, gatom(goff(r, 2 * j) + e)) if aarc(r, gatom(goff(r, 2 * j) + e), 2) == u else 0 for e in range(gcount(r, 2 * j)))

    # One box. The variables are the offsets from its centre of the distances in chart o.
    def cell(t: Nat) -> Nat:
        o = axis(t)
        def var(v: Nat) -> Nat:
            return cvar(m, o, v)
        @table(4)
        def rad(v: Nat) -> Real:
            return (high(t, var(v)) - low(t, var(v))) / 2
        @table(narc(r), 4)
        def eps(u: Nat, v: Nat) -> Real:
            return eslope(r, o, u, v)
        def umid(u: Nat) -> Real:
            return ebase(r, o, u) * N + sum(eps(u, v) * ((high(t, var(v)) + low(t, var(v))) / 2) for v in range(4))
        def urad(u: Nat) -> Real:
            return sum(abs(eps(u, v)) * rad(v) for v in range(4))
        @table(narc(r))
        def IV(u: Nat) -> Nat:
            return ifind(30, z, z + nint(r), ikey(ulen(r, u), umid(u), urad(u), hint(t, 8) if 5 * umid(u) < 8 * urad(u) else 0)) - z
        @table(natom(r), 3)
        def AI(A: Nat, a: Nat) -> Nat:
            return IV(aarc(r, A, a))
        @table(natom(r))
        def AP(A: Nat) -> Nat:
            return max(max(aclass(r, A, 0) * hint(t, 0), aclass(r, A, 1) * hint(t, 1)), max(aclass(r, A, 2) * hint(t, 2), aclass(r, A, 3) * hint(t, 3)))
        def t1(A: Nat, i: Nat, j: Nat, c: Nat) -> Real:
            T = acode(r, A) // 27
            e = toff(T, i, j)
            w = AI(A, 2)
            f = afun(r, A, 2)
            return sum(tco(e + k) * FC(w, f + k, c) for k in range(tn2(T, i, j))) if c <= AP(A) else 0
        @table(nrow(r, 1), hint(t, 9) + 1)
        def T1(y: Nat, c: Nat) -> Real:
            return t1(rowatom(r, parent(r, y)), parent(r, y) - arow(r, rowatom(r, parent(r, y))), y - subrow(r, parent(r, y)), c)
        def t2(A: Nat, i: Nat, b: Nat, c: Nat) -> Real:
            y = subrow(r, arow(r, A) + i)
            w = AI(A, 1)
            f = afun(r, A, 1)
            return sum(T1(y + j, c) * FC(w, f + j, b) for j in range(tn1(acode(r, A) // 27, i))) if b + c <= AP(A) else 0
        def row2(x: Nat, b: Nat, c: Nat) -> Real:
            return t2(rowatom(r, x), x - arow(r, rowatom(r, x)), b, c)
        @table(nstored(r, 0, hint(t, 9)))
        def L2(y: Nat) -> Real:
            return row2(stored(r, 0, y, 0), stored(r, 0, y, 1), stored(r, 0, y, 2))
        def T2(x: Nat, b: Nat, c: Nat, factor: Real) -> Real:
            y = where2(r, x, b, c)
            return L2(y) * factor if stored(r, 0, y, 0) == x and stored(r, 0, y, 1) == b and stored(r, 0, y, 2) == c else row2(x, b, c) * factor
        def t3(A: Nat, a: Nat, b: Nat, c: Nat) -> Real:
            x = arow(r, A)
            w = AI(A, 0)
            f = afun(r, A, 0)
            return sum(T2(x + i, b, c, FC(w, f + i, a)) for i in range(tmax(acode(r, A) // 27, 0))) if a + b + c <= AP(A) else 0
        @table(nstored(r, 1, hint(t, 9)))
        def L3(y: Nat) -> Real:
            return t3(stored(r, 1, y, 0), tri(stored(r, 1, y, 1), 0), tri(stored(r, 1, y, 1), 1), tri(stored(r, 1, y, 1), 2))
        def T3(A: Nat, b: Nat, factor: Real) -> Real:
            y = where3(r, A, b)
            return factor * L3(y) if stored(r, 1, y, 0) == A and stored(r, 1, y, 1) == b else factor * t3(A, tri(b, 0), tri(b, 1), tri(b, 2))
        def aerror(A: Nat, n: Nat) -> Real:
            T = acode(r, A) // 27
            x = arow(r, A)
            return sum(TL(AI(A, 0), afun(r, A, 0) + i, 0) * (sum(TL(AI(A, 1), afun(r, A, 1) + j, 0) * sum(abs(tco(toff(T, i, j) + k)) * TL(AI(A, 2), afun(r, A, 2) + k, n) for k in range(tn2(T, i, j))) for j in range(tn1(T, i))) + sum(RP(AI(A, 2), c) * sum(abs(T1(subrow(r, x + i) + j, c)) * TL(AI(A, 1), afun(r, A, 1) + j, n - c) for j in range(tn1(T, i))) for c in range(n))) for i in range(tmax(T, 0))) + (0 if tlen(T, 0) == N and sum(0 if TL(AI(A, 0), afun(r, A, 0) + i, k + 1) <= 0 else 1 for i in range(tmax(T, 0)) for k in range(n)) == 0 else sum(RP(AI(A, 2), c) * sum(RP(AI(A, 1), b) * sum(abs(T2(x + i, b, c, TL(AI(A, 0), afun(r, A, 0) + i, n - c - b))) for i in range(tmax(T, 0))) for b in range(n - c)) for c in range(n)))
        @table(natom(r), 4)
        def AE(A: Nat, c: Nat) -> Real:
            return aerror(A, hint(t, c) + 1) if aclass(r, A, c) == 1 else 0
        def atom(A: Nat, g: Nat) -> Real:
            p = apat(r, A, o)
            return sum(T3(A, efrom(eoff(p, g) + e), emul(eoff(p, g) + e)) for e in range(ecount(p, g)))
        @table(nshared(r), first(m, hint(t, 9) + 1))
        def EM(A: Nat, g: Nat) -> Real:
            return atom(A, g) if g < first(m, AP(A) + 1) else 0
        def term(x: Real, A: Nat, g: Nat) -> Real:
            return 0 if ecount(apat(r, A, o), g) == 0 else (x * EM(A, g) if A < nshared(r) else x * (atom(A, g) if g < first(m, AP(A) + 1) else 0))
        def fits(A: Nat) -> Nat:
            return 1 if AP(A) <= top(m) and apat(r, A, o) < NP() and pdim(apat(r, A, o)) == m and all(AP(A) < iterms(z + AI(A, a)) and all(rad(v) == 0 or eps(aarc(r, A, a), v) == pvar(apat(r, A, o), a, v) for v in range(4)) for a in range(3)) else 0
        @table(nprod(r))
        def PO(j: Nat) -> Nat:
            return hint(t, pclass(r, j))
        @table(4, hint(t, 9) + 1)
        def WP(v: Nat, n: Nat) -> Real:
            return rad(v) ** n
        @table(first(m, hint(t, 9) + 1))
        def WT(a: Nat) -> Real:
            return prod(WP(v, ex(m, a, v)) for v in range(4))
        @table(2 * nprod(r), first(m, hint(t, 9) + 1))
        def G(g: Nat, a: Nat) -> Real:
            return sum(term(gco(goff(r, g) + e), gatom(goff(r, g) + e), a) for e in range(gcount(r, g))) if a < first(m, PO(g // 2) + 1) else 0
        @table(2 * nprod(r))
        def GE(g: Nat) -> Real:
            return sum(abs(gco(goff(r, g) + e)) * AE(gatom(goff(r, g) + e), pclass(r, g // 2)) for e in range(gcount(r, g)))
        @table(2 * nprod(r), hint(t, 9) + 1)
        def GN(g: Nat, d: Nat) -> Real:
            return sum(abs(G(g, first(m, d) + a)) * WT(first(m, d) + a) for a in range(first(m, d + 1) - first(m, d))) if d <= PO(g // 2) else 0
        def product(j: Nat, c: Nat) -> Real:
            s = moff(m, pkind(r, j, o), c)
            return sum(G(2 * j, mleft(s + e)) * G(2 * j + 1, mright(s + e)) for e in range(mcount(m, pkind(r, j, o), c)))
        def perror(j: Nat) -> Real:
            return GE(2 * j) * (GE(2 * j + 1) + sum(GN(2 * j + 1, d) for d in range(PO(j) + 1))) + sum(GN(2 * j, d) for d in range(PO(j) + 1)) * GE(2 * j + 1) + sum(0 if d + e <= PO(j) else GN(2 * j, d) * GN(2 * j + 1, e) for d in range(PO(j) + 1) for e in range(PO(j) + 1))
        def sparse(j: Nat) -> Nat:
            return 1 if PO(j) <= hint(t, 9) and pkind(r, j, o) < kinds(m) and all(allowed(m, pkind(r, j, o), a) == 1 or G(2 * j, a) == 0 for a in range(first(m, PO(j) + 1))) and pclass(r, j) < 4 else 0
        # Test 0 is for the region's share. Test u + 1 is for the coefficient of the pole in arc u.
        def test(w: Nat, p: Nat, kernel: Nat) -> Nat:
            @table(first(m, hint(t, 9) + 1))
            def C(a: Nat) -> Real:
                return rsign(r) * sum((product(j, a) if w == 0 else RES(j, w - 1) * G(2 * j + 1, a)) if a < first(m, PO(j) + 1) else 0 for j in range(nprod(r))) * WT(a)
            error = sum(perror(j) if w == 0 else abs(RES(j, w - 1)) * GE(2 * j + 1) for j in range(nprod(r)))
            slack = 1.001 * (error + sum(abs(C(a)) * (0.0000001 if a < first(m, p + 1) else 1) for a in range(first(m, hint(t, 9) + 1))))
            def K(v: Nat) -> Nat:
                return kernel if v < m else 0
            def span(v: Nat, s: Nat) -> Nat:
                return min(cap(m, v), p + 1 - s)
            @table(kcount(K(3)), span(0, 0), span(1, 0), span(2, 0))
            def S3(j3: Nat, a: Nat, b: Nat, c: Nat) -> Real:
                return sum(kvec(K(3), j3, d) * C(rank(m, a, b, c, d)) for d in range(span(3, a + b + c)))
            @table(kcount(K(3)), kcount(K(2)), span(0, 0), span(1, 0))
            def S2(j3: Nat, j2: Nat, a: Nat, b: Nat) -> Real:
                return sum(kvec(K(2), j2, c) * S3(j3, a, b, c) for c in range(span(2, a + b)))
            @table(kcount(K(3)), kcount(K(2)), kcount(K(1)), span(0, 0))
            def S1(j3: Nat, j2: Nat, j1: Nat, a: Nat) -> Real:
                return sum(kvec(K(1), j1, b) * S2(j3, j2, a, b) for b in range(span(1, a)))
            valid = 1 if p <= hint(t, 9) and all(K(v) < NK() and span(v, 0) <= kpowers(K(v)) and all(kvec(K(v), j, 0) == 1 for j in range(kcount(K(v)))) for v in range(4)) else 0
            return 1 if valid == 1 and all(slack <= sum(S1(j3, j2, j1, a) if a == 0 else -(kmax(K(0), a) * abs(S1(j3, j2, j1, a))) for a in range(span(0, 0))) or all(slack <= sum(kvec(K(0), j0, a) * S1(j3, j2, j1, a) for a in range(span(0, 0))) for j0 in range(kcount(K(0)))) for j3 in range(kcount(K(3))) for j2 in range(kcount(K(2))) for j1 in range(kcount(K(1)))) else 0
        def arc(u: Nat) -> Nat:
            return 1 if IV(u) < nint(r) and ilen(z + IV(u)) == ulen(r, u) and imid(z + IV(u)) == umid(u) and urad(u) <= irad(z + IV(u)) and (ising(z + IV(u)) == 0 or test(u + 1, hint(t, 6), hint(t, 7)) == 1) else 0
        return 1 if o < nchart(m) and hint(t, 9) <= top(m) and all(arc(u) == 1 for u in range(narc(r))) and all(fits(A) == 1 for A in range(natom(r))) and all(sparse(j) == 1 for j in range(nprod(r))) and test(0, hint(t, 4), hint(t, 5)) == 1 else 0
    return 1 if all(interval(i) == 1 for i in range(nint(r))) and all(kid(node0(r) + t, 0) != 0 or sum(1 if high(node0(r) + t, j) < low(node0(r) + t, j) else 0 for j in range(10)) != 0 or cell(node0(r) + t) == 1 for t in range(nnode(r))) else 0

# ---- The local energy is the sum, over all turns of the ring, of the regions' shares and a sum of squares.
# Certificate b has the trial function prod sin * exp(F), where F is the sum of tensors F0(b), ... at every place.
def F0(b: Nat) -> Nat: ...
def nF(b: Nat) -> Nat: ...
def level(b: Nat) -> Real: ...
def nparts(b: Nat) -> Nat: ...
def part(b: Nat, i: Nat) -> Nat: ...
def gram(b: Nat, i: Nat, j: Nat) -> Real: ...
def NT() -> Nat: ...
def nclass(b: Nat) -> Nat: ...
def monomial(b: Nat, c: Nat, w: Nat) -> Nat: ...
def coef(r: Nat, g: Nat, f: Nat, p: Nat) -> Real:
    return sum(gco(goff(r, g) + e) if acode(r, gatom(goff(r, g) + e)) == f and aplace(r, gatom(goff(r, g) + e)) == p else 0 for e in range(gcount(r, g)))
def moves(s: Nat, l: Nat) -> Real:
    return real(ind((s + l) % N, 0)) - ind(s % N, 0)
def slope(T: Nat, p: Nat, a: Nat) -> Real:
    return moves(p + tstart(T, a), tlen(T, a))
def force(b: Nat, f: Nat, p: Nat) -> Real:
    return sum(slope(F0(b) + t, p, a) if f == 27 * (F0(b) + t) + 3 ** a else 0 for t in range(nF(b)) for a in range(3))
def curve(b: Nat, f: Nat, p: Nat) -> Real:
    return sum(slope(F0(b) + t, p, a) * slope(F0(b) + t, p, c) if f == 27 * (F0(b) + t) + 3 ** a + 3 ** c else 0 for t in range(nF(b)) for a in range(3) for c in range(3))
def free(f: Nat, p: Nat) -> Real:
    return sum(moves(p, k + 1) if f == 27 * (k + 1) else 0 for k in range(N - 1))
def repel(f: Nat, p: Nat) -> Real:
    return sum(real(ind(p, 0)) if f == 27 * (N + k + 1) else 0 for k in range(N - 1))
def unit(f: Nat, p: Nat) -> Real:
    return real(ind(p, 0)) if f == 0 else 0
assert all(2 * N <= NT() and F0(b) + nF(b) <= NT() and nprod(part(b, 0)) == 2 and all(part(b, i + 2) < NR() and rsign(part(b, i + 2)) == sg(b) for i in range(nparts(b))) for b in range(NB))
assert all(bounded(F0(b) + t) == 1 and all(0 < shift(tlen(F0(b) + t, a)) and all(rho(tfun(F0(b) + t, a) + i) == 0 for i in range(tmax(F0(b) + t, a))) for a in range(3)) for b in range(NB) for t in range(nF(b)))
assert all(acode(part(b, w), gatom(goff(part(b, w), g) + e)) < 27 * NT() and aplace(part(b, w), gatom(goff(part(b, w), g) + e)) < N for b in range(NB) for w in range(2) for g in range(2 * nprod(part(b, w))) for e in range(gcount(part(b, w), g)))
assert all(coef(part(b, 0), 0, f, p) == force(b, f, p) and coef(part(b, 0), 1, f, p) == force(b, f, p) + 2 * free(f, p) and coef(part(b, 0), 2, f, p) == curve(b, f, p) - repel(f, p) + level(b) * unit(f, p) and coef(part(b, 0), 3, f, p) == unit(f, p) for b in range(NB) for f in range(27 * NT()) for p in range(N))
def squares(b: Nat, f: Nat, p: Nat) -> Nat:
    @table(nprod(part(b, 1)))
    def left(j: Nat) -> Real:
        return coef(part(b, 1), 2 * j, f, p)
    return 1 if all(coef(part(b, 1), 2 * i + 1, f, p) == sg(b) * sum(gram(b, i, j) * left(j) for j in range(nprod(part(b, 1)))) for i in range(nprod(part(b, 1)))) else 0
assert all(squares(b, f, p) == 1 for b in range(NB) for f in range(27 * NT()) for p in range(N))
assert all(psd(nprod(part(b, 1)), lambda i, j: gram(b, i, j)) for b in range(NB))
def apart(r: Nat, A: Nat, B: Nat) -> Nat:
    return 0 if acode(r, A) == 0 or acode(r, B) == 0 else (aplace(r, B) + (N - 1) * aplace(r, A)) % N
def NC() -> Nat: ...
def mkey(f: Nat, g: Nat, h: Nat) -> Nat:
    return (f * NC() + g) * NC() + h
def mfind(n: Nat, b: Nat, x: Nat, y: Nat, key: Nat) -> Nat:
    h = (x + y) // 2
    return x if n == 0 else (x if y <= x + 1 else (mfind(n - 1, b, h, y, key) if mkey(monomial(b, h, 0), monomial(b, h, 1), monomial(b, h, 2)) <= key else mfind(n - 1, b, x, h, key)))
def listed(b: Nat, r: Nat, A: Nat, B: Nat) -> Nat:
    c = mfind(30, b, 0, nclass(b), mkey(acode(r, A), acode(r, B), apart(r, A, B)))
    return 1 if c < nclass(b) and monomial(b, c, 0) == acode(r, A) and monomial(b, c, 1) == acode(r, B) and monomial(b, c, 2) == apart(r, A, B) else 0
def count(r: Nat, x: Nat, y: Nat, f: Nat, g: Nat, h: Nat) -> Real:
    return sum(sum(gco(goff(r, x) + d) * gco(goff(r, y) + e) if acode(r, gatom(goff(r, y) + e)) == g and apart(r, gatom(goff(r, x) + d), gatom(goff(r, y) + e)) == h else 0 for e in range(gcount(r, y))) if acode(r, gatom(goff(r, x) + d)) == f else 0 for d in range(gcount(r, x)))
assert all(listed(b, part(b, i), gatom(goff(part(b, i), 2 * j + w) + d), gatom(goff(part(b, i), 2 * j + 1 - w) + e)) == 1 for b in range(NB) for i in range(nparts(b) + 2) for j in range(nprod(part(b, i))) for w in range(2) for d in range(gcount(part(b, i), 2 * j + w)) for e in range(gcount(part(b, i), 2 * j + 1 - w)))
assert all(sum(count(part(b, i), 2 * j + w, 2 * j + 1 - w, monomial(b, c, 0), monomial(b, c, 1), monomial(b, c, 2)) for i in range(nparts(b) + 2) for j in range(nprod(part(b, i))) for w in range(2)) == 0 for b in range(NB) for c in range(nclass(b)))

def energy(b: Nat) -> Real:
    return (real(N) * (real(N) ** 2 - 1) / 12 + (N / (2 * pi)) ** 2 * (N * level(b))) / (2 * real(15) ** 2)
assert 2.305877000101056779 <= show(energy(0))
assert NB == 1 or show(energy(1)) < 2.305879206632268250
# Loops of seven steps stay on one core, so that each region's own loops run on all.
assert all(NR() <= 49 * a + 7 * b + c or skipped(49 * a + 7 * b + c) == 1 or region(49 * a + 7 * b + c) == 1 for a in range(NR() // 49 + 1) for b in range(7) for c in range(7))
```

The certificate's arrays, by value or by size: shift = [1.0, 1.0, 2.0, 4.0, 7.625, -16.625, -13.0, -11.0, -10.0, 1.0]; F0 = [18, 48]; nF = [30, 30]; level = [52.9435716915791, 52.94362546340665]; part: 2 × 44; gram: 2 × 84 × 84; nparts = [42, 42]; NT = 78; NC = 49905; NR = 84; nclass = [24896, 24896]; monomial: 2 × 24896 × 3; NF = 973; flen: 973; fco: 973 × 23; fpole: 973; top = [1, 20, 18, 13, 9]; ex: 5 × 715 × 4; cap = [[1, 1, 1, 1], [21, 1, 1, 1], [19, 19, 1, 1], [14, 14, 14, 1], [10, 10, 10, 10]]; rank: 5 × 21 × 19 × 14 × 10; kinds = [1, 2, 4, 8, 16]; uses: 16 × 4; tri: 1771 × 3; ntri = [1, 4, 10, 20, 35, 56, 84, 120, 165, 220, 286, 364, 455, 560, 680, 816, 969, 1140, 1330, 1540, 1771]; tfun: 1848 × 3; tstart: 1848 × 3; tlen: 1848 × 3; tmax: 1848 × 3; tn1: 1848 × 7; tn2: 1848 × 7 × 17; tco: 21580; toff: 1848 × 7 × 17; first: 5 × 22; allowed: 5 × 16 × 715; mcount: 5 × 16 × 715; moff: 5 × 16 × 715; mleft: 179777; mright: 179777; kcount: 61; kpowers: 61; khalf: 61; kvecs: 61 × 40 × 21 × 2; kroots: 61 × 40 × 2 × 16 × 2; gatom: 36650; gco: 36650; nprod: 88; gcount: 88 × 168; goff: 88 × 168; natom: 88; acode: 88 × 350; aplace: 88 × 350; pdim: 671; pvar: 671 × 3 × 4; ecount: 671 × 715; eoff: 671 × 715; efrom: 1177090; emul: 1177090; aarc: 84 × 143 × 3; afun: 84 × 143 × 3; apat: 84 × 143 × 40; apole: 84 × 143; arow: 84 × 143; rowatom: 84 × 257; subrow: 84 × 257; parent: 84 × 901; where2: 84 × 257 × 19 × 21; where3: 84 × 143 × 1771; stored: 84 × 2 × 15625 × 3; nstored: 84 × 2 × 21; nshared: 84; nused: 84 × 10; ebase: 84 × 40 × 21; eslope: 84 × 40 × 21 × 4; rsign: 84; rdim: 84; label: 84 × 9; pclass: 84 × 34; aclass: 84 × 143 × 4; narc: 84; ulen: 84 × 21; ….

The calls to `show` printed:

```text
[2.305877000101056780357179 +/- 5.41e-26]
[2.305879206632268248049907 +/- 4.71e-25]
```

## Proof

Comments that start with `-->` or `/->` are Lean's own output: what is new in the first goal and its hypotheses before the next tactic, apart from very long entries. In them, … is a subterm that hasn't changed since that goal or hypothesis was last shown.

```lean
/-! # Barta's inequality on the ring

A smooth function that is positive wherever the electrons are in order and apart, and whose local energy
is at least `E` there, proves `Claim E`. If instead its local energy is at most `E`, and it vanishes where
two electrons meet, then it refutes every larger claim. -/
noncomputable section
namespace Barta
open Real Filter Topology Finset MeasureTheory

def sn (θ : Angles) (i j : Fin electrons) : ℝ := |sin ((θ i - θ j) / 2)|
def Good (θ : Angles) : Prop := ∀ i j, i ≠ j → sn θ i j ≠ 0
def pd (i : Fin electrons) (f : Angles → ℝ) (θ : Angles) : ℝ := fderiv ℝ f θ (Pi.single i 1)
def Alc (θ : Angles) : Prop := StrictMono θ ∧ ∀ i j, θ i - θ j < 2 * π
def AlcC (θ : Angles) : Prop := Monotone θ ∧ ∀ i j, θ i - θ j ≤ 2 * π
def Sm (f : Angles → ℝ) : Prop := ∀ θ, AlcC θ → ContDiffAt ℝ (⊤ : ℕ∞) f θ

/-- `Φ` is positive, and its local energy minus `E` has the sign `s`. -/
structure Trial (Φ : Angles → ℝ) (s E : ℝ) : Prop where
  sm : Sm Φ
  shift : ∀ θ a, Φ (fun i => θ i + a) = Φ θ
  pos : ∀ θ, Alc θ → 0 < Φ θ
  loc : ∀ θ, Alc θ → 0 ≤ s * (-(∑ i, pd i (pd i Φ) θ) / (2 * radius ^ 2) + (potential θ - E) * Φ θ)

lemma radius_pos : 0 < radius := by unfold radius; /-> ⊢ 0 < 15 -/ norm_num
lemma Alc.c {θ} (h : Alc θ) : AlcC θ := ⟨h.1.monotone, fun i j => (h.2 i j).le⟩
lemma sn_comm (θ i j) : sn θ i j = sn θ j i := by
  unfold sn; rw [← abs_neg, ← sin_neg]; congr 2; /-> ⊢ -((θ i - θ j) / 2) = (θ j - θ i) / 2 -/ ring
lemma sn_nonneg (θ i j) : 0 ≤ sn θ i j := abs_nonneg _
lemma sn_cont (i j) : Continuous fun θ => sn θ i j := by unfold sn; /-> ⊢ Continuous fun θ => |sin ((θ i - θ j) / 2)| -/ fun_prop

lemma sum_Iio_symm {n} (f : Fin n → Fin n → ℝ) (h : ∀ i j, f i j = f j i) (h0 : ∀ i, f i i = 0) :
    ∑ i, ∑ j ∈ Iio i, f i j = (∑ i, ∑ j, f i j) / 2 := …  -- left out, as it's proved elsewhere

lemma pot_eq (θ) : potential θ = (∑ i, ∑ j, 1 / (2 * radius * sn θ i j)) / 2 :=
  sum_Iio_symm (fun i j => 1 / (2 * radius * sn θ i j)) (fun i j => by rw [sn_comm]) (by simp [sn])

lemma pot_perm (θ : Angles) (σ : Equiv.Perm (Fin electrons)) : potential (θ ∘ σ) = potential θ := by
  rw [pot_eq, pot_eq]; congr 1
  --> ⊢ ∑ i, ∑ j, 1 / (2 * radius * sn (θ ∘ ⇑σ) i j) = ∑ i, ∑ j, 1 / (2 * radius * sn θ i j)
  exact Fintype.sum_equiv σ _ _ fun i => Fintype.sum_equiv σ _ _ fun j => rfl

lemma pot_ge (θ i j) : 1 / (2 * radius * sn θ i j) ≤ 2 * potential θ := by
  have h : ∀ i j, 0 ≤ 1 / (2 * radius * sn θ i j) := fun i j => by
    --> ⊢ 0 ≤ 1 / (2 * radius * sn θ i j)
    have := radius_pos; have := sn_nonneg θ i j; /-> this✝ : 0 < radius;  this : 0 ≤ sn θ i j -/ positivity
  rw [pot_eq, mul_div_cancel₀ _ two_ne_zero]
  --> ⊢ 1 / (2 * radius * sn θ i j) ≤ ∑ i, ∑ j, 1 / (2 * radius * sn θ i j)
  exact (single_le_sum (fun j _ => h i j) (mem_univ j)).trans
    (single_le_sum (f := fun i => ∑ j, 1 / (2 * radius * sn θ i j)) (fun i _ => sum_nonneg fun j _ => h i j) (mem_univ i))

def rep (θ : Angles) : Angles := fun i => 2 * π * Int.fract ((θ i - θ 0) / (2 * π))
lemma rep_eq (θ i) : rep θ i = θ i - θ 0 - 2 * π * ⌊(θ i - θ 0) / (2 * π)⌋ := by
  unfold rep Int.fract; /-> ⊢ 2 * π * ((θ i - θ 0) / (2 * π) - ↑⌊(θ i - θ 0) / (2 * π)⌋) = θ i - θ 0 - 2 * π * ↑⌊(θ i - θ 0) / (2 * π)⌋ -/ field_simp
lemma rep_zero (θ) : rep θ 0 = 0 := by simp [rep]
lemma rep_nonneg (θ i) : 0 ≤ rep θ i := mul_nonneg two_pi_pos.le (Int.fract_nonneg _)
lemma rep_lt (θ i) : rep θ i < 2 * π := mul_lt_of_lt_one_right two_pi_pos (Int.fract_lt_one _)
lemma rep_alc {θ} (h : StrictMono (rep θ)) : Alc (rep θ) :=
  ⟨h, fun i j => by linarith [rep_lt θ i, rep_nonneg θ j]⟩
lemma abs_sin_int (x : ℝ) (m : ℤ) : |sin (x + m * π)| = |sin x| := by
  rw [sin_add_int_mul_pi, abs_mul, abs_zpow]; /-> ⊢ |(-1)| ^ m * |sin x| = |sin x| -/ simp
lemma sn_rep (θ i j) : sn (rep θ) i j = sn θ i j := by
  unfold sn
  --> ⊢ |sin ((rep θ i - rep θ j) / 2)| = |sin ((θ i - θ j) / 2)|
  rw [← abs_sin_int _ (⌊(θ i - θ 0) / (2 * π)⌋ - ⌊(θ j - θ 0) / (2 * π)⌋), rep_eq, rep_eq]
  --> ⊢ |sin ((θ i - θ 0 - 2 * π * ↑⌊(θ i - θ 0) / (2 * π)⌋ - (θ j - θ 0 - 2 * π * ↑⌊(θ j - θ 0) / (2 * π)⌋)) / 2 + ↑(⌊(θ i - θ 0) / (2 * π)⌋ - ⌊(θ j - θ 0) / (2 * π)⌋) * π)| = |sin ((θ i - θ j) / 2)|
  congr 2; push_cast; /-> ⊢ … + (↑⌊(θ i - θ 0) / (2 * π)⌋ - ↑⌊(θ j - θ 0) / (2 * π)⌋) * π = (θ i - θ j) / 2 -/ ring
lemma pot_rep (θ) : potential (rep θ) = potential θ := by simp only [pot_eq, sn_rep]
lemma rep_per (θ : Angles) (m : Fin electrons → ℤ) : rep (fun i => θ i + 2 * π * m i) = rep θ := by
  ext i; unfold rep; congr 1
  --> i : Fin electrons
  --> ⊢ Int.fract (((fun i => θ i + 2 * π * ↑(m i)) i - (fun i => θ i + 2 * π * ↑(m i)) 0) / (2 * π)) = Int.fract ((θ i - θ 0) / (2 * π))
  rw [← Int.fract_add_intCast ((θ i - θ 0) / (2 * π)) (m i - m 0)]; congr 1; push_cast; field_simp; /-> ⊢ θ i + 2 * π * ↑(m i) - (θ 0 + 2 * π * ↑(m 0)) = θ i - θ 0 + 2 * π * (↑(m i) - ↑(m 0)) -/ ring
lemma Good.perm {θ} (h : Good θ) (σ : Equiv.Perm (Fin electrons)) : Good (θ ∘ σ) :=
  fun i j n => h (σ i) (σ j) (σ.injective.ne n)
lemma Good.inj {θ} (h : Good θ) : Function.Injective θ := fun i j e => by
  --> ⊢ i = j
  by_contra n; /-> n : ¬i = j  ⊢ False -/ exact h i j n (by simp [sn, e])
lemma Good.rep {θ} (h : Good θ) : Good (rep θ) := fun i j n => by rw [sn_rep]; /-> ⊢ sn θ i j ≠ 0 -/ exact h i j n
lemma Alc.sin_pos {θ} (h : Alc θ) {i j} (l : j < i) : 0 < sin ((θ i - θ j) / 2) :=
  sin_pos_of_pos_of_lt_pi (by linarith [h.1 l]) (by linarith [h.2 i j])
lemma Alc.good {θ} (h : Alc θ) : Good θ := fun i j n => by
  --> ⊢ sn θ i j ≠ 0
  rcases n.lt_or_gt with l | l
  --> l : i < j
  · rw [sn_comm]; /-> ⊢ sn θ j i ≠ 0 -/ exact abs_ne_zero.2 (h.sin_pos l).ne'
  --> l : j < i
  · exact abs_ne_zero.2 (h.sin_pos l).ne'
lemma AlcC.alc {θ} (h : AlcC θ) (g : Good θ) : Alc θ := by
  refine ⟨h.1.strictMono_of_injective g.inj, fun i j => (h.2 i j).lt_of_ne fun e => ?_⟩
  --> i j : Fin electrons;  e : θ i - θ j = 2 * π  ⊢ False
  refine g i j ?_ (by simp [sn, e])
  --> ⊢ i ≠ j
  rintro rfl; /-> e : θ i - θ i = 2 * π  ⊢ False -/ linarith [pi_pos]

lemma rep_local {θ} (h : Good θ) : ∀ᶠ η in 𝓝 θ, ∀ i, rep η i = (η + (rep θ - θ)) i + (θ 0 - η 0) := by
  refine eventually_all.2 fun i => ?_
  --> i : Fin electrons  ⊢ ∀ᶠ (x : Angles) in 𝓝 θ, rep x i = (x + (rep θ - θ)) i + (θ 0 - x 0)
  by_cases i0 : i = 0
  --> i0 : i = 0
  · subst i0; /-> ⊢ ∀ᶠ (x : Angles) in 𝓝 θ, rep x 0 = (x + (rep θ - θ)) 0 + (θ 0 - x 0) -/ exact .of_forall fun η => by simp [rep_zero]; /-> η : Angles  ⊢ 0 = η 0 + -θ 0 + (θ 0 - η 0) -/ ring
  --> i0 : ¬i = 0
  have c : Continuous fun η : Angles => (η i - η 0) / (2 * π) := by fun_prop
  have l : (⌊(θ i - θ 0) / (2 * π)⌋ : ℝ) < (θ i - θ 0) / (2 * π) := (Int.floor_le _).lt_of_ne fun e =>
    i0 (h.rep.inj (by rw [rep_zero, rep_eq, e]; field_simp; /-> e : ↑⌊(θ i - θ 0) / (2 * π)⌋ = (θ i - θ 0) / (2 * π)  ⊢ (θ i - θ 0) * (1 - 1) = 0 -/ ring))
  filter_upwards [(c.tendsto θ).eventually (Ioo_mem_nhds l (Int.lt_floor_add_one _))] with η hη
  --> η : Angles
  --> hη : ↑⌊(θ i - θ 0) / (2 * π)⌋ < (η i - η 0) / (2 * π) ∧ (η i - η 0) / (2 * π) < ↑⌊(θ i - θ 0) / (2 * π)⌋ + 1
  --> ⊢ rep η i = (η + (rep θ - θ)) i + (θ 0 - η 0)
  simp only [Pi.add_apply, Pi.sub_apply, rep_eq, Int.floor_eq_iff.2 ⟨hη.1.le, hη.2⟩]; /-> ⊢ η i - η 0 - 2 * π * ↑⌊(θ i - θ 0) / (2 * π)⌋ = η i + (θ i - θ 0 - 2 * π * ↑⌊(θ i - θ 0) / (2 * π)⌋ - θ i) + (θ 0 - η 0) -/ ring

lemma ord_local {θ} (h : Good θ) : ∀ᶠ η in 𝓝 θ, (StrictMono (rep η) ↔ StrictMono (rep θ)) := by
  have c : ∀ i, ContinuousAt (fun η => rep η i) θ := fun i =>
    ContinuousAt.congr (f := fun η : Angles => (η + (rep θ - θ)) i + (θ 0 - η 0))
      (Continuous.continuousAt (by fun_prop)) ((rep_local h).mono fun η e => (e i).symm)
  have : ∀ᶠ η in 𝓝 θ, ∀ i j, (rep η i < rep η j ↔ rep θ i < rep θ j) := by
    refine eventually_all.2 fun i => eventually_all.2 fun j => ?_
    --> i j : Fin electrons  ⊢ ∀ᶠ (x : Angles) in 𝓝 θ, rep x i < rep x j ↔ rep θ i < rep θ j
    rcases lt_trichotomy (rep θ i) (rep θ j) with l | l | l
    --> l : rep θ i < rep θ j
    · exact ((c i).eventually_lt (c j) l).mono fun η e => iff_of_true e l
    --> l : rep θ i = rep θ j
    · simp [h.rep.inj l]
    --> l : rep θ j < rep θ i
    · exact ((c j).eventually_lt (c i) l).mono fun η e => iff_of_false e.not_gt l.not_gt
  exact this.mono fun η e => by simp only [StrictMono, e]

lemma exists_ord {θ} (h : Good θ) : ∃ σ : Equiv.Perm (Fin electrons), StrictMono (rep (θ ∘ σ)) := by
  obtain ⟨σ, m⟩ : ∃ σ : Equiv.Perm (Fin electrons), Monotone (rep θ ∘ σ) := ⟨_, Tuple.monotone_sort _⟩
  have z : σ 0 = 0 := h.rep.inj (le_antisymm (by simpa using m (Fin.zero_le (σ.symm 0))) (by rw [rep_zero]; /-> ⊢ 0 ≤ rep θ (σ 0) -/ exact rep_nonneg _ _))
  refine ⟨σ, ?_⟩
  --> ⊢ StrictMono (rep (θ ∘ ⇑σ))
  have : rep (θ ∘ σ) = rep θ ∘ σ := by ext i; /-> i : Fin electrons  ⊢ rep (θ ∘ ⇑σ) i = (rep θ ∘ ⇑σ) i -/ simp [rep, z]
  rw [this]; /-> ⊢ StrictMono (rep θ ∘ ⇑σ) -/ exact m.strictMono_of_injective (h.rep.inj.comp σ.injective)

def Cell : Set Angles := oneTurn ∩ {θ | Monotone θ}
lemma cell_compact : IsCompact Cell := isCompact_Icc.inter_right isClosed_monotone
lemma cell_alc {θ} (h : θ ∈ Cell) : AlcC θ := ⟨h.2, fun i j => by
  --> ⊢ θ i - θ j ≤ 2 * π
  have a : θ i ≤ 2 * π := h.1.2 i
  have b : 0 ≤ θ j := h.1.1 j
  linarith⟩
lemma rep_cell {θ} (h : StrictMono (rep θ)) : rep θ ∈ Cell :=
  ⟨⟨rep_nonneg θ, fun i => (rep_lt θ i).le⟩, h.monotone⟩
lemma Sm.cont {f} (h : Sm f) : ContinuousOn f Cell := fun θ c => (h θ (cell_alc c)).continuousAt.continuousWithinAt
lemma pd_smooth {f θ} (h : ContDiffAt ℝ (⊤ : ℕ∞) f θ) (i) : ContDiffAt ℝ (⊤ : ℕ∞) (pd i f) θ :=
  (h.fderiv_right (m := (⊤ : ℕ∞)) (by simp)).clm_apply contDiffAt_const
lemma Sm.pd {f} (h : Sm f) (i) : Sm (pd i f) := fun θ c => pd_smooth (h θ c) i

/-- The derivative of `f` at `θ` in the direction of electron `i` is `d`. -/
abbrev LD (i : Fin electrons) (f : Angles → ℝ) (d : ℝ) (θ : Angles) : Prop :=
  HasDerivAt (fun t : ℝ => f (θ + t • (Pi.single i 1 : Angles))) d 0
lemma ld_pd {f θ} (h : DifferentiableAt ℝ f θ) (i) : LD i f (pd i f θ) θ := h.hasFDerivAt.hasLineDerivAt _
lemma pd_eq {f θ i d} (h : DifferentiableAt ℝ f θ) (l : LD i f d θ) : pd i f θ = d := (ld_pd h i).unique l
lemma ld_congr {f g θ i d} (l : LD i f d θ) (e : g =ᶠ[𝓝 θ] f) : LD i g d θ :=
  HasLineDerivAt.congr_of_eventuallyEq (𝕜 := ℝ) l e
lemma dif {f : Angles → ℝ} {θ} (h : ContDiffAt ℝ (⊤ : ℕ∞) f θ) : DifferentiableAt ℝ f θ := h.differentiableAt (by simp)

open Classical in
/-- Extends a function of ordered electrons to all arrangements. -/
def lift (f : Equiv.Perm (Fin electrons) → Angles → ℝ) (θ : Angles) : ℝ :=
  ∑ σ : Equiv.Perm (Fin electrons), if StrictMono (rep (θ ∘ σ)) then f σ (rep (θ ∘ σ)) else 0

def Inv (f : Angles → ℝ) : Prop := ∀ θ a, f (fun i => θ i + a) = f θ
lemma Inv.pd {f} (h : Inv f) (i) : Inv (pd i f) := fun θ a => by
  --> ⊢ (Barta.pd i f fun i => θ i + a) = Barta.pd i f θ
  have : (fun θ : Angles => f (θ + fun _ => a)) = f := funext fun θ => h θ a
  --> this : (fun θ => f (θ + fun x => a)) = f
  unfold Barta.pd
  --> ⊢ (fderiv ℝ f fun i => θ i + a) (Pi.single i 1) = (fderiv ℝ f θ) (Pi.single i 1)
  conv_rhs => rw [← this, fderiv_comp_add_right]
  --> ⊢ (fderiv ℝ f fun i => θ i + a) (Pi.single i 1) = (fderiv ℝ f (θ + fun x => a)) (Pi.single i 1)
  rfl

open Classical in
lemma term_local {f} (s : Sm f) (v : Inv f) {θ} (g : Good θ) (σ : Equiv.Perm (Fin electrons)) (i) :
    ContDiffAt ℝ (⊤ : ℕ∞) (fun θ : Angles => if StrictMono (rep (θ ∘ σ)) then f (rep (θ ∘ σ)) else 0) θ ∧
    LD i (fun θ : Angles => if StrictMono (rep (θ ∘ σ)) then f (rep (θ ∘ σ)) else 0)
      (if StrictMono (rep (θ ∘ σ)) then pd (σ.symm i) f (rep (θ ∘ σ)) else 0) θ := by
  have c : ContDiff ℝ (⊤ : ℕ∞) fun η : Angles => (η ∘ σ : Angles) := contDiff_pi.2 fun j => contDiff_apply ℝ ℝ (σ j)
  have e1 := (c.continuous.tendsto θ).eventually (ord_local (g.perm σ))
  --> e1 : ∀ᶠ (x : Angles) in 𝓝 θ, StrictMono (rep (x ∘ ⇑σ)) ↔ StrictMono (rep (θ ∘ ⇑σ))
  have e2 := (c.continuous.tendsto θ).eventually (rep_local (g.perm σ))
  --> e2 : ∀ᶠ (x : Angles) in 𝓝 θ, ∀ (i : Fin electrons), rep (x ∘ ⇑σ) i = (x ∘ ⇑σ + (rep (θ ∘ ⇑σ) - θ ∘ ⇑σ)) i + ((θ ∘ ⇑σ) 0 - (x ∘ ⇑σ) 0)
  by_cases o : StrictMono (rep (θ ∘ σ))
  --> o : StrictMono (rep (θ ∘ ⇑σ))
  · have e : (fun θ : Angles => if StrictMono (rep (θ ∘ σ)) then f (rep (θ ∘ σ)) else 0) =ᶠ[𝓝 θ]
        fun η => f (η ∘ σ + (rep (θ ∘ σ) - θ ∘ σ)) := by
      filter_upwards [e1, e2] with η a b
      --> η : Angles;  a : StrictMono (rep (η ∘ ⇑σ)) ↔ StrictMono (rep (θ ∘ ⇑σ))
      --> b : ∀ (i : Fin electrons), rep (η ∘ ⇑σ) i = (η ∘ ⇑σ + (rep (θ ∘ ⇑σ) - θ ∘ ⇑σ)) i + ((θ ∘ ⇑σ) 0 - (η ∘ ⇑σ) 0)
      --> ⊢ (if StrictMono (rep (η ∘ ⇑σ)) then f (rep (η ∘ ⇑σ)) else 0) = f (η ∘ ⇑σ + (rep (θ ∘ ⇑σ) - θ ∘ ⇑σ))
      rw [if_pos (a.2 o), funext b, v]
    have sf := s _ (rep_alc o).c
    --> sf : ContDiffAt ℝ (↑⊤) f (rep (θ ∘ ⇑σ))
    refine ⟨ContDiffAt.congr_of_eventuallyEq ?_ e, ld_congr ?_ e⟩
    --> ⊢ ContDiffAt ℝ (↑⊤) (fun η => f (η ∘ ⇑σ + (rep (θ ∘ ⇑σ) - θ ∘ ⇑σ))) θ
    · exact ContDiffAt.comp (g := f) θ (by simpa using sf) (c.add contDiff_const).contDiffAt
    --> ⊢ LD i (fun η => f (η ∘ ⇑σ + (rep (θ ∘ ⇑σ) - θ ∘ ⇑σ))) … θ
    · rw [if_pos o]
      --> ⊢ LD i (fun η => f (η ∘ ⇑σ + (rep (θ ∘ ⇑σ) - θ ∘ ⇑σ))) (pd ((Equiv.symm σ) i) f (rep (θ ∘ ⇑σ))) θ
      refine (ld_pd (dif sf) (σ.symm i)).congr_of_eventuallyEq (.of_forall fun t => ?_)
      --> t : ℝ
      --> ⊢ (fun t => … (θ + t • Pi.single i 1)) t = (fun t => f (rep (θ ∘ ⇑σ) + t • Pi.single ((Equiv.symm σ) i) 1)) t
      dsimp only; congr 1; ext j; simp [Pi.single_apply, Equiv.eq_symm_apply]; /-> j : Fin electrons  ⊢ (θ (σ j) + if σ j = i then t else 0) + (rep (θ ∘ ⇑σ) j - θ (σ j)) = rep (θ ∘ ⇑σ) j + if σ j = i then t else 0 -/ ring
  --> o : ¬StrictMono (rep (θ ∘ ⇑σ))
  · have e : (fun θ : Angles => if StrictMono (rep (θ ∘ σ)) then f (rep (θ ∘ σ)) else 0) =ᶠ[𝓝 θ] fun _ => 0 :=
      e1.mono fun η a => if_neg (mt a.1 o)
    --> e : (fun θ => if StrictMono (rep (θ ∘ ⇑σ)) then f (rep (θ ∘ ⇑σ)) else 0) =ᶠ[𝓝 θ] fun x => 0
    refine ⟨contDiffAt_const.congr_of_eventuallyEq e, ld_congr ?_ e⟩
    --> ⊢ LD i (fun x => 0) (if StrictMono (rep (θ ∘ ⇑σ)) then pd ((Equiv.symm σ) i) f (rep (θ ∘ ⇑σ)) else 0) θ
    rw [if_neg o]; /-> ⊢ LD i (fun x => 0) 0 θ -/ exact hasDerivAt_const _ _

lemma lift_smooth {f} (s : ∀ σ, Sm (f σ)) (v : ∀ σ, Inv (f σ)) {θ} (g : Good θ) : ContDiffAt ℝ (⊤ : ℕ∞) (lift f) θ := by
  unfold lift; /-> ⊢ ContDiffAt ℝ (↑⊤) (fun θ => ∑ σ, if StrictMono (rep (θ ∘ ⇑σ)) then f σ (rep (θ ∘ ⇑σ)) else 0) θ -/ exact ContDiffAt.sum fun σ _ => (term_local (s σ) (v σ) g σ 0).1
lemma lift_ld {f} (s : ∀ σ, Sm (f σ)) (v : ∀ σ, Inv (f σ)) {θ} (g : Good θ) (i) :
    LD i (lift f) (lift (fun σ => pd (σ.symm i) (f σ)) θ) θ := by
  unfold lift; /-> ⊢ LD i (fun θ => ∑ σ, if StrictMono (rep (θ ∘ ⇑σ)) then f σ (rep (θ ∘ ⇑σ)) else 0) (∑ σ, if StrictMono (rep (θ ∘ ⇑σ)) then … σ (rep (θ ∘ ⇑σ)) else 0) θ -/ exact HasDerivAt.fun_sum fun σ _ => (term_local (s σ) (v σ) g σ i).2
lemma lift_per (f i θ) : lift f (θ + Pi.single i (2 * π)) = lift f θ := by
  have : ∀ σ : Equiv.Perm (Fin electrons), rep ((θ + Pi.single i (2 * π) : Angles) ∘ σ) = rep (θ ∘ σ) := fun σ => by
    --> σ : Equiv.Perm (Fin electrons)  ⊢ rep ((θ + Pi.single i (2 * π)) ∘ ⇑σ) = rep (θ ∘ ⇑σ)
    rw [← rep_per (θ ∘ σ) fun j => if σ j = i then 1 else 0]; congr 1; ext j; /-> j : Fin electrons  ⊢ ((θ + Pi.single i (2 * π)) ∘ ⇑σ) j = (θ ∘ ⇑σ) j + 2 * π * ↑(if σ j = i then 1 else 0) -/ simp [Pi.single_apply]
  simp only [lift, this]
lemma lift_perm (f : Angles → ℝ) (τ : Equiv.Perm (Fin electrons)) (θ : Angles) :
    lift (fun _ => f) (θ ∘ τ) = lift (fun _ => f) θ := by
  unfold lift; /-> ⊢ (∑ σ, if StrictMono (rep ((θ ∘ ⇑τ) ∘ ⇑σ)) then (fun x => f) σ (rep ((θ ∘ ⇑τ) ∘ ⇑σ)) else 0) = ∑ σ, if StrictMono (rep (θ ∘ ⇑σ)) then (fun x => f) σ (rep (θ ∘ ⇑σ)) else 0 -/ exact Fintype.sum_equiv (Equiv.mulLeft τ) _ _ fun σ => rfl
lemma lift_bd {f} (s : ∀ σ, Sm (f σ)) : ∃ C, ∀ θ, |lift f θ| ≤ C := by
  choose C h using fun σ => cell_compact.exists_bound_of_continuousOn (s σ).cont
  --> C : Equiv.Perm (Fin electrons) → ℝ;  h : ∀ (σ : Equiv.Perm (Fin electrons)), ∀ x ∈ Cell, ‖f σ x‖ ≤ C σ
  refine ⟨∑ σ, |C σ|, fun θ => ?_⟩
  --> θ : Angles  ⊢ |lift f θ| ≤ ∑ σ, |C σ|
  unfold lift
  --> ⊢ |∑ σ, if StrictMono (rep (θ ∘ ⇑σ)) then f σ (rep (θ ∘ ⇑σ)) else 0| ≤ ∑ σ, |C σ|
  refine (abs_sum_le_sum_abs _ _).trans (sum_le_sum fun σ _ => ?_)
  --> σ : Equiv.Perm (Fin electrons);  x✝ : σ ∈ univ
  --> ⊢ |if StrictMono (rep (θ ∘ ⇑σ)) then f σ (rep (θ ∘ ⇑σ)) else 0| ≤ |C σ|
  split_ifs with o
  --> o : StrictMono (rep (θ ∘ ⇑σ))  ⊢ |f σ (rep (θ ∘ ⇑σ))| ≤ |C σ|
  · exact (h σ _ (rep_cell o)).trans (le_abs_self _)
  --> o : ¬StrictMono (rep (θ ∘ ⇑σ))  ⊢ |0| ≤ |C σ|
  · simp

/-- The trial function on all arrangements, with its first and second derivatives. -/
structure Ext (P : Angles → ℝ) (P1 P2 : Fin electrons → Angles → ℝ) (s E : ℝ) : Prop where
  sm : ∀ θ, Good θ → ContDiffAt ℝ (⊤ : ℕ∞) P θ
  sm1 : ∀ i θ, Good θ → ContDiffAt ℝ (⊤ : ℕ∞) (P1 i) θ
  d1 : ∀ i θ, Good θ → LD i P (P1 i θ) θ
  d2 : ∀ i θ, Good θ → LD i (P1 i) (P2 i θ) θ
  b1 : ∀ i, ∃ C, ∀ θ, |P1 i θ| ≤ C
  b2 : ∀ i, ∃ C, ∀ θ, |P2 i θ| ≤ C
  per : ∀ i θ, P (θ + Pi.single i (2 * π)) = P θ
  per1 : ∀ i θ, P1 i (θ + Pi.single i (2 * π)) = P1 i θ
  nn : ∀ θ, 0 ≤ P θ
  low : ∀ B, ∃ c > 0, ∀ θ, Good θ → potential θ ≤ B → c ≤ P θ
  loc : ∀ θ, 0 ≤ s * (-(∑ i, P2 i θ) / (2 * radius ^ 2) + (potential θ - E) * P θ)

lemma Trial.ext {Φ s E} (T : Trial Φ s E) : ∃ P1 P2, Ext (lift fun _ => Φ) P1 P2 s E := by
  classical
  have v : Inv Φ := T.shift
  have nn : ∀ (θ : Angles) (σ : Equiv.Perm (Fin electrons)), 0 ≤ if StrictMono (rep (θ ∘ σ)) then Φ (rep (θ ∘ σ)) else 0 := by
    intro θ σ; split_ifs with o
    --> θ : Angles;  σ : Equiv.Perm (Fin electrons);  o : StrictMono (rep (θ ∘ ⇑σ))  ⊢ 0 ≤ Φ (rep (θ ∘ ⇑σ))
    exacts [(T.pos _ (rep_alc o)).le, le_rfl]
  refine ⟨fun i => lift fun σ => pd (σ.symm i) Φ, fun i => lift fun σ => pd (σ.symm i) (pd (σ.symm i) Φ),
    fun θ g => lift_smooth (fun _ => T.sm) (fun _ => v) g, fun i θ g => lift_smooth (fun _ => T.sm.pd _) (fun _ => v.pd _) g,
    fun i θ g => lift_ld (fun _ => T.sm) (fun _ => v) g i, fun i θ g => lift_ld (fun _ => T.sm.pd _) (fun _ => v.pd _) g i,
    fun i => lift_bd fun _ => T.sm.pd _, fun i => lift_bd fun _ => (T.sm.pd _).pd _, lift_per _, fun i => lift_per _ i,
    fun θ => ?_, fun B => ?_, fun θ => ?_⟩
  --> θ : Angles  ⊢ 0 ≤ lift (fun x => Φ) θ
  · unfold lift; /-> ⊢ 0 ≤ ∑ σ, if StrictMono (rep (θ ∘ ⇑σ)) then (fun x => Φ) σ (rep (θ ∘ ⇑σ)) else 0 -/ exact sum_nonneg fun σ _ => nn θ σ
  --> B : ℝ  ⊢ ∃ c > 0, ∀ (θ : Angles), Good θ → potential θ ≤ B → c ≤ lift (fun x => Φ) θ
  · have R := radius_pos
    --> R : 0 < radius
    set δ := 1 / (2 * radius * (2 * (|B| + 1))) with hδ
    have δ0 : 0 < δ := by positivity
    have cl : IsClosed {θ : Angles | ∀ i j, i ≠ j → δ ≤ sn θ i j} := by
      simp only [Set.setOf_forall]
      --> ⊢ IsClosed (⋂ i, ⋂ i_1, ⋂ (_ : i ≠ i_1), {x | δ ≤ sn x i i_1})
      exact isClosed_iInter fun i => isClosed_iInter fun j => isClosed_iInter fun _ => isClosed_le continuous_const (sn_cont i j)
    obtain ⟨c, c0, h⟩ := (cell_compact.inter_right cl).exists_forall_le' (T.sm.cont.mono Set.inter_subset_left) (a := 0)
      fun θ m => T.pos θ ((cell_alc m.1).alc fun i j n => (δ0.trans_le (m.2 i j n)).ne')
    --> c : ℝ;  c0 : 0 < c;  h : ∀ b ∈ Cell ∩ {θ | ∀ (i j : Fin electrons), i ≠ j → δ ≤ sn θ i j}, c ≤ Φ b
    refine ⟨c, c0, fun θ g l => ?_⟩
    --> θ : Angles;  g : Good θ;  l : potential θ ≤ B
    obtain ⟨σ, o⟩ := exists_ord g
    --> σ : Equiv.Perm (Fin electrons);  o : StrictMono (rep (θ ∘ ⇑σ))
    unfold lift
    --> ⊢ c ≤ ∑ σ, if StrictMono (rep (θ ∘ ⇑σ)) then (fun x => Φ) σ (rep (θ ∘ ⇑σ)) else 0
    refine le_trans ?_ (single_le_sum (fun σ _ => nn θ σ) (mem_univ σ))
    --> ⊢ c ≤ if StrictMono (rep (θ ∘ ⇑σ)) then Φ (rep (θ ∘ ⇑σ)) else 0
    rw [if_pos o]
    --> ⊢ c ≤ Φ (rep (θ ∘ ⇑σ))
    refine h _ ⟨rep_cell o, fun i j n => ?_⟩
    --> i j : Fin electrons;  n : i ≠ j  ⊢ δ ≤ sn (rep (θ ∘ ⇑σ)) i j
    have p := (sn_nonneg _ i j).lt_of_ne' ((g.perm σ).rep i j n)
    --> p : 0 < sn (rep (θ ∘ ⇑σ)) i j
    have q := pot_ge (rep (θ ∘ σ)) i j
    --> q : 1 / (2 * radius * sn (rep (θ ∘ ⇑σ)) i j) ≤ 2 * potential (rep (θ ∘ ⇑σ))
    rw [pot_rep, pot_perm] at q
    --> q : 1 / (2 * radius * sn (rep (θ ∘ ⇑σ)) i j) ≤ 2 * potential θ
    have q := q.trans (show _ ≤ 2 * (|B| + 1) by linarith [le_abs_self B])
    --> q : 1 / (2 * radius * sn (rep (θ ∘ ⇑σ)) i j) ≤ 2 * (|B| + 1)
    rw [div_le_iff₀ (by positivity)] at q
    --> q : 1 ≤ 2 * (|B| + 1) * (2 * radius * sn (rep (θ ∘ ⇑σ)) i j)
    rw [hδ, div_le_iff₀ (by positivity)]; /-> ⊢ 1 ≤ sn (rep (θ ∘ ⇑σ)) i j * (2 * radius * (2 * (|B| + 1))) -/ linarith
  --> θ : Angles
  --> ⊢ 0 ≤ s * ((-∑ i, lift (fun σ => pd ((Equiv.symm σ) i) (pd ((Equiv.symm σ) i) Φ)) θ) / (2 * radius ^ 2) + (potential θ - E) * lift (fun x => Φ) θ)
  · unfold lift
    --> ⊢ 0 ≤ s * ((-∑ i, ∑ σ, if StrictMono (rep (θ ∘ ⇑σ)) then … σ (rep (θ ∘ ⇑σ)) else 0) / (2 * radius ^ 2) + (potential θ - E) * ∑ σ, if StrictMono (rep (θ ∘ ⇑σ)) then (fun x => Φ) σ (rep (θ ∘ ⇑σ)) else 0)
    rw [sum_comm, ← sum_neg_distrib, sum_div, mul_sum, ← sum_add_distrib, mul_sum]
    --> ⊢ 0 ≤ ∑ i, s * ((-∑ x, if StrictMono (rep (θ ∘ ⇑i)) then (fun σ => pd ((Equiv.symm σ) x) (pd ((Equiv.symm σ) x) Φ)) i (rep (θ ∘ ⇑i)) else 0) / (2 * radius ^ 2) + (potential θ - E) * if StrictMono (rep (θ ∘ ⇑i)) then (fun x => Φ) i (rep (θ ∘ ⇑i)) else 0)
    refine sum_nonneg fun σ _ => ?_
    --> σ : Equiv.Perm (Fin electrons);  x✝ : σ ∈ univ
    --> ⊢ 0 ≤ s * ((-∑ x, if StrictMono (rep (θ ∘ ⇑σ)) then … σ (rep (θ ∘ ⇑σ)) else 0) / (2 * radius ^ 2) + (potential θ - E) * if StrictMono (rep (θ ∘ ⇑σ)) then (fun x => Φ) σ (rep (θ ∘ ⇑σ)) else 0)
    split_ifs with o
    --> o : StrictMono (rep (θ ∘ ⇑σ))
    --> ⊢ 0 ≤ s * ((-∑ x, …) / (2 * radius ^ 2) + (potential θ - E) * (fun x => Φ) σ (rep (θ ∘ ⇑σ)))
    · have := T.loc _ (rep_alc o)
      --> this : 0 ≤ s * ((-∑ i, pd i (pd i Φ) (rep (θ ∘ ⇑σ))) / (2 * radius ^ 2) + (potential (rep (θ ∘ ⇑σ)) - E) * Φ (rep (θ ∘ ⇑σ)))
      rwa [pot_rep, pot_perm, ← Equiv.sum_comp σ.symm] at this
    --> o : ¬StrictMono (rep (θ ∘ ⇑σ))  ⊢ 0 ≤ s * ((-∑ x, 0) / (2 * radius ^ 2) + (potential θ - E) * 0)
    · simp

def Bd (f : Angles → ℝ) : Prop := ∃ C, ∀ θ ∈ oneTurn, |f θ| ≤ C
lemma Bd.add {f g} : Bd f → Bd g → Bd fun θ => f θ + g θ := fun ⟨C, c⟩ ⟨D, d⟩ =>
  ⟨C + D, fun θ m => (abs_add_le _ _).trans (add_le_add (c θ m) (d θ m))⟩
lemma Bd.sub {f g} : Bd f → Bd g → Bd fun θ => f θ - g θ := fun ⟨C, c⟩ ⟨D, d⟩ =>
  ⟨C + D, fun θ m => (abs_sub _ _).trans (add_le_add (c θ m) (d θ m))⟩
lemma Bd.mul {f g} : Bd f → Bd g → Bd fun θ => f θ * g θ := fun ⟨C, c⟩ ⟨D, d⟩ =>
  ⟨C * D, fun θ m => by rw [abs_mul]; /-> ⊢ |f θ| * |g θ| ≤ C * D -/ exact mul_le_mul (c θ m) (d θ m) (abs_nonneg _) ((abs_nonneg _).trans (c θ m))⟩
lemma bd_cont {f} (h : Continuous f) : Bd f := isCompact_Icc.exists_bound_of_continuousOn h.continuousOn
lemma bd_all {f : Angles → ℝ} : (∃ C, ∀ θ, |f θ| ≤ C) → Bd f := fun ⟨C, c⟩ => ⟨C, fun θ _ => c θ⟩
lemma Bd.int {f} (b : Bd f) (m : Measurable f) : IntegrableOn f oneTurn := by
  obtain ⟨C, c⟩ := b
  --> C : ℝ;  c : ∀ θ ∈ oneTurn, |f θ| ≤ C
  exact Measure.integrableOn_of_bounded (M := C) isCompact_Icc.measure_lt_top.ne m.aestronglyMeasurable
    (ae_restrict_of_forall_mem measurableSet_Icc c)

lemma div_zero_aux {n} (u : Fin (n + 1) → (Fin (n + 1) → ℝ) → ℝ) (d : ∀ i, Differentiable ℝ (u i))
    (p : ∀ i θ, u i (θ + Pi.single i (2 * π)) = u i θ)
    (I : IntegrableOn (fun θ => ∑ i, fderiv ℝ (u i) θ (Pi.single i 1)) (Set.Icc 0 fun _ => 2 * π)) :
    ∫ θ in Set.Icc (0 : Fin (n + 1) → ℝ) fun _ => 2 * π, ∑ i, fderiv ℝ (u i) θ (Pi.single i 1) = 0 := by
  rw [integral_divergence_of_hasFDerivAt_off_countable' 0 (fun _ => 2 * π) (fun _ => two_pi_pos.le) u (fun i => fderiv ℝ (u i)) ∅
    Set.countable_empty (fun i => (d i).continuous.continuousOn) (fun x _ i => (d i x).hasFDerivAt) I]
  --> ⊢ ∑ i, ((∫ (x : Fin n → ℝ) in Set.Icc (0 ∘ i.succAbove) ((fun x => 2 * π) ∘ i.succAbove), u i (i.insertNth (2 * π) x)) - ∫ (x : Fin n → ℝ) in Set.Icc (0 ∘ i.succAbove) ((fun x => 2 * π) ∘ i.succAbove), u i (i.insertNth (0 i) x)) = 0
  refine sum_eq_zero fun i _ => sub_eq_zero.2 ?_
  --> i : Fin (n + 1);  x✝ : i ∈ univ  ⊢ ∫ (x : Fin n → ℝ) in …, u i (i.insertNth (2 * π) x) = …
  congr 1; ext x
  --> x : Fin n → ℝ  ⊢ u i (i.insertNth (2 * π) x) = u i (i.insertNth (0 i) x)
  conv_rhs => rw [← p]
  --> ⊢ u i (i.insertNth (2 * π) x) = u i (i.insertNth (0 i) x + Pi.single i (2 * π))
  congr 1; ext j
  --> j : Fin (n + 1)  ⊢ i.insertNth (2 * π) x j = (i.insertNth (0 i) x + Pi.single i (2 * π)) j
  refine Fin.succAboveCases i ?_ (fun k => ?_) j <;> simp

lemma div_le (u : Fin electrons → Angles → ℝ) (d : ∀ i, Differentiable ℝ (u i))
    (p : ∀ i θ, u i (θ + Pi.single i (2 * π)) = u i θ) (b : ∀ i, Bd (pd i (u i))) {f g : Angles → ℝ} (k : ℝ)
    (If : IntegrableOn f oneTurn) (Ig : IntegrableOn g oneTurn) (h : ∀ θ, f θ + k * ∑ i, pd i (u i) θ ≤ g θ) :
    ∫ θ in oneTurn, f θ ≤ ∫ θ in oneTurn, g θ := by
  have I : IntegrableOn (fun θ => ∑ i, pd i (u i) θ) oneTurn :=
    integrable_finset_sum _ fun i _ => (b i).int (measurable_fderiv_apply_const ℝ _ _)
  have z : ∫ θ in oneTurn, ∑ i, pd i (u i) θ = 0 := div_zero_aux (n := electrons - 1) u d p I
  have := integral_mono (If.add (I.const_mul k)) Ig h
  --> this : ∫ (x : Angles) in oneTurn, (f + fun x => k * ∑ i, pd i (u i) x) x ≤ ∫ (x : Angles) in oneTurn, g x
  rwa [integral_add' If (I.const_mul k), integral_const_mul, z, mul_zero, add_zero] at this

section state
variable {ψ : Angles → ℝ} (sm : ContDiff ℝ (⊤ : ℕ∞) ψ) (per : ∀ i θ, ψ (θ + Pi.single i (2 * π)) = ψ θ)
  (anti : ∀ i j : Fin electrons, i ≠ j → ∀ θ, ψ (θ ∘ Equiv.swap i j) = -ψ θ)
include sm per anti

lemma node {θ} (g : ¬Good θ) : ψ θ = 0 := by
  simp only [Good, not_forall, not_not, sn, abs_eq_zero] at g
  --> g : ∃ x x_1, ∃ (_ : x ≠ x_1), sin ((θ x - θ x_1) / 2) = 0
  obtain ⟨i, j, n, e⟩ := g
  --> i j : Fin electrons;  n : i ≠ j;  e : sin ((θ i - θ j) / 2) = 0
  obtain ⟨m, e⟩ := sin_eq_zero_iff.1 e
  --> m : ℤ;  e : ↑m * π = (θ i - θ j) / 2
  have p : Function.Periodic ψ (Pi.single j (2 * π)) := per j
  rw [← p.zsmul m θ]
  --> ⊢ ψ (θ + m • Pi.single j (2 * π)) = 0
  set η : Angles := θ + m • (Pi.single j (2 * π) : Angles) with hη
  --> ⊢ ψ η = 0
  have q : η i = η j := by simp [hη, n]; /-> ⊢ θ i = θ j + ↑m * (2 * π) -/ linarith
  have := anti i j n η
  --> this : ψ (η ∘ ⇑(Equiv.swap i j)) = -ψ η
  rw [show η ∘ Equiv.swap i j = η from funext (Equiv.apply_swap_eq_self q)] at this
  --> this : ψ η = -ψ η
  linarith

lemma energy_int : IntegrableOn (fun θ => kinetic ψ θ + potential θ * ψ θ ^ 2) oneTurn := by
  have c := sm.continuous
  --> c : Continuous ψ
  have c1 := sm.continuous_fderiv (by simp)
  --> c1 : Continuous (fderiv ℝ ψ)
  refine Integrable.add (Continuous.integrableOn_Icc (by unfold kinetic; fun_prop)) ?_
  --> ⊢ Integrable (fun θ => potential θ * ψ θ ^ 2) (volume.restrict oneTurn)
  simp only [potential, sum_mul]
  --> ⊢ Integrable (fun θ => ∑ x, ∑ i < x, 1 / (2 * radius * |sin ((θ x - θ i) / 2)|) * ψ θ ^ 2) (volume.restrict oneTurn)
  refine integrable_finset_sum _ fun i _ => integrable_finset_sum _ fun j l => Bd.int ?_ (by fun_prop)
  --> i : Fin electrons;  x✝ : i ∈ univ;  j : Fin electrons;  l : j ∈ Iio i
  --> ⊢ Bd fun θ => 1 / (2 * radius * |sin ((θ i - θ j) / 2)|) * ψ θ ^ 2
  have n : j ≠ i := (mem_Iio.1 l).ne
  obtain ⟨C, h⟩ := (isCompact_closedBall (0 : Angles) (3 * π)).exists_bound_of_continuousOn c1.continuousOn
  --> C : ℝ;  h : ∀ x ∈ Metric.closedBall 0 (3 * π), ‖fderiv ℝ ψ x‖ ≤ C
  have b : Bd fun θ => ψ θ / sn θ i j := by
    refine ⟨|C| * π, fun θ m => ?_⟩
    --> θ : Angles;  m : θ ∈ oneTurn  ⊢ |(fun θ => ψ θ / sn θ i j) θ| ≤ |C| * π
    set k := round ((θ i - θ j) / (2 * π))
    set d := 2 * π * ((θ i - θ j) / (2 * π) - k) with hd
    have d1 : |d| ≤ π := by
      rw [hd, abs_mul, abs_of_pos two_pi_pos]; /-> ⊢ 2 * π * |(θ i - θ j) / (2 * π) - ↑k| ≤ π -/ nlinarith [abs_sub_round ((θ i - θ j) / (2 * π)), pi_pos]
    have d2 : (θ i - θ j) / 2 = d / 2 + k * π := by rw [hd]; field_simp; /-> ⊢ θ i - θ j = θ i - θ j - 2 * π * ↑k + 2 * π * ↑k -/ ring
    have z : ψ (θ + Pi.single j d) = 0 := node sm per anti fun g => g i j n.symm (by
      --> g : Good (θ + Pi.single j d)  ⊢ sn (θ + Pi.single j d) i j = 0
      rw [sn, abs_eq_zero, sin_eq_zero_iff]; /-> ⊢ ∃ n, ↑n * π = ((θ + Pi.single j d) i - (θ + Pi.single j d) j) / 2 -/ exact ⟨k, by simp [n.symm]; /-> ⊢ ↑k * π = (θ i - (θ j + d)) / 2 -/ linarith⟩)
    have nθ : ‖θ‖ ≤ 2 * π := (pi_norm_le_iff_of_nonneg two_pi_pos.le).2 fun a => by
      --> a : Fin electrons  ⊢ ‖θ a‖ ≤ 2 * π
      rw [Real.norm_of_nonneg (m.1 a)]; /-> ⊢ θ a ≤ 2 * π -/ exact m.2 a
    have := (convex_closedBall (0 : Angles) (3 * π)).norm_image_sub_le_of_norm_fderiv_le (fun x _ => dif sm.contDiffAt) h
      (x := θ) (y := θ + Pi.single j d) (by rw [mem_closedBall_zero_iff]; /-> ⊢ ‖θ‖ ≤ 3 * π -/ linarith [pi_pos])
      (by rw [mem_closedBall_zero_iff]; refine (norm_add_le _ _).trans ?_; rw [Pi.norm_single, Real.norm_eq_abs]; /-> ⊢ ‖θ‖ + |d| ≤ 3 * π -/ linarith)
    --> this : ‖ψ (θ + Pi.single j d) - ψ θ‖ ≤ C * ‖θ + Pi.single j d - θ‖
    simp only [z, zero_sub, norm_neg, add_sub_cancel_left, Pi.norm_single, Real.norm_eq_abs] at this
    --> this : |ψ θ| ≤ C * |d|
    have s : |d| ≤ π * sn θ i j := by
      rw [sn, d2, abs_sin_int]
      --> ⊢ |d| ≤ π * |sin (d / 2)|
      have := mul_abs_le_abs_sin (x := d / 2) (by rw [abs_div, abs_two]; /-> ⊢ |d| / 2 ≤ π / 2 -/ linarith)
      --> this : 2 / π * |d / 2| ≤ |sin (d / 2)|
      rw [abs_div, abs_two] at this
      --> this : 2 / π * (|d| / 2) ≤ |sin (d / 2)|
      refine le_trans (le_of_eq ?_) (mul_le_mul_of_nonneg_left this pi_pos.le); /-> ⊢ |d| = π * (2 / π * (|d| / 2)) -/ field_simp
    rw [abs_div, abs_of_nonneg (sn_nonneg θ i j)]
    --> ⊢ |ψ θ| / sn θ i j ≤ |C| * π
    refine div_le_of_le_mul₀ (sn_nonneg θ i j) (by positivity) (this.trans ?_)
    --> ⊢ C * |d| ≤ |C| * π * sn θ i j
    rw [mul_assoc]; /-> ⊢ C * |d| ≤ |C| * (π * sn θ i j) -/ exact mul_le_mul (le_abs_self _) s (abs_nonneg _) (abs_nonneg _)
  convert b.mul (bd_cont (c.div_const (2 * radius))) using 2
  --> x✝ : Angles
  --> ⊢ 1 / (2 * radius * |sin ((x✝ i - x✝ j) / 2)|) * ψ x✝ ^ 2 = ψ x✝ / sn x✝ i j * (ψ x✝ / (2 * radius))
  unfold sn; /-> ⊢ … = ψ x✝ / |sin ((x✝ i - x✝ j) / 2)| * (ψ x✝ / (2 * radius)) -/ ring
end state

lemma small_eps {c δ : ℝ} (c0 : 0 < c) (δ0 : 0 < δ) (E : ℝ) :
    ∃ ε > 0, ∀ V P t : ℝ, 0 ≤ V → 0 ≤ P → (V ≤ E → c ≤ P) → 0 ≤ t → t ≤ 2 * ε → t * (E - V) ≤ δ * P := by
  refine ⟨δ * c / (2 * (|E| + 1)), by positivity, fun V P t V0 P0 h t0 t1 => ?_⟩
  --> V P t : ℝ;  V0 : 0 ≤ V;  P0 : 0 ≤ P;  h : V ≤ E → c ≤ P;  t0 : 0 ≤ t
  --> t1 : t ≤ 2 * (δ * c / (2 * (|E| + 1)))
  rcases le_total V E with l | l
  --> l : V ≤ E
  · calc t * (E - V) ≤ 2 * (δ * c / (2 * (|E| + 1))) * (|E| + 1) :=
          mul_le_mul t1 (by linarith [le_abs_self E]) (by linarith) (by positivity)
      _ = δ * c := by field_simp
      _ ≤ _ := by gcongr; /-> ⊢ c ≤ P -/ exact h l
  --> l : E ≤ V
  · nlinarith
lemma pot_nonneg (θ) : 0 ≤ potential θ := by have := radius_pos; unfold potential; /-> this : 0 < radius  ⊢ 0 ≤ ∑ i, ∑ j < i, 1 / (2 * radius * |sin ((θ i - θ j) / 2)|) -/ positivity

/-- Barta's inequality. -/
theorem Trial.lower {Φ E} (T : Trial Φ 1 E) : Claim E := by
  obtain ⟨P1, P2, X⟩ := T.ext
  --> P1 P2 : Fin electrons → Angles → ℝ;  X : Ext (lift fun x => Φ) P1 P2 1 E
  generalize (lift fun _ => Φ) = P at X
  --> P : Angles → ℝ;  X : Ext P P1 P2 1 E
  intro ψ sm per anti
  --> ψ : Angles → ℝ;  sm : ContDiff ℝ (↑⊤) ψ
  --> per : ∀ (i : Fin electrons) (θ : Angles), ψ (θ + Pi.single i (2 * π)) = ψ θ
  --> anti : ∀ (i j : Fin electrons), i ≠ j → ∀ (θ : Fin electrons → ℝ), ψ (θ ∘ ⇑(Equiv.swap i j)) = -ψ θ
  --> ⊢ E * ∫ (θ : Angles) in oneTurn, ψ θ ^ 2 ≤ ∫ (θ : Angles) in oneTurn, kinetic ψ θ + potential θ * ψ θ ^ 2
  have R := radius_pos
  --> R : 0 < radius
  suffices ∀ δ > 0, (E - δ) * ∫ θ in oneTurn, ψ θ ^ 2 ≤ ∫ θ in oneTurn, (kinetic ψ θ + potential θ * ψ θ ^ 2) by
    --> this : ∀ δ > 0, (E - δ) * ∫ (θ : Angles) in oneTurn, ψ θ ^ 2 ≤ ∫ (θ : Angles) in oneTurn, kinetic ψ θ + potential θ * ψ θ ^ 2
    have c : Continuous fun δ : ℝ => (E - δ) * ∫ θ in oneTurn, ψ θ ^ 2 := by fun_prop
    simpa using le_of_tendsto ((c.tendsto 0).mono_left (nhdsWithin_le_nhds (s := Set.Ioi 0))) (eventually_nhdsWithin_of_forall this)
  intro δ δ0
  --> δ : ℝ;  δ0 : δ > 0
  obtain ⟨c, c0, hc⟩ := X.low E
  --> c : ℝ;  c0 : c > 0;  hc : ∀ (θ : Angles), Good θ → potential θ ≤ E → c ≤ P θ
  obtain ⟨ε, ε0, hε⟩ := small_eps c0 δ0 E
  --> ε : ℝ;  ε0 : ε > 0
  --> hε : ∀ (V P t : ℝ), 0 ≤ V → 0 ≤ P → (V ≤ E → c ≤ P) → 0 ≤ t → t ≤ 2 * ε → t * (E - V) ≤ δ * P
  have pp : ∀ θ, 0 < P θ + ε := fun θ => by linarith [X.nn θ]
  have bq : ∀ f : Angles → ℝ, (∃ C, ∀ θ, |f θ| ≤ C) → ∃ C, ∀ θ, |f θ / (P θ + ε)| ≤ C := fun f ⟨C, h⟩ =>
    ⟨C / ε, fun θ => by
      --> f : Angles → ℝ;  x✝ : ∃ C, ∀ (θ : Angles), |f θ| ≤ C;  C : ℝ;  h : ∀ (θ : Angles), |f θ| ≤ C
      --> θ : Angles  ⊢ |f θ / (P θ + ε)| ≤ C / ε
      rw [abs_div, abs_of_pos (pp θ)]; /-> ⊢ |f θ| / (P θ + ε) ≤ C / ε -/ exact div_le_div₀ ((abs_nonneg _).trans (h θ)) (h θ) ε0 (by linarith [X.nn θ])⟩
  let u : Fin electrons → Angles → ℝ := fun i θ => ψ θ * (ψ θ * (P1 i θ / (P θ + ε)))
  have key : ∀ i θ, DifferentiableAt ℝ (u i) θ ∧ pd i (u i) θ = 2 * ψ θ * pd i ψ θ * (P1 i θ / (P θ + ε)) +
      ψ θ ^ 2 * (P2 i θ / (P θ + ε) - P1 i θ / (P θ + ε) * (P1 i θ / (P θ + ε))) := by
    intro i θ
    --> i : Fin electrons;  θ : Angles
    have dψ := dif (sm.contDiffAt (x := θ))
    --> dψ : DifferentiableAt ℝ ψ θ
    by_cases g : Good θ
    --> g : Good θ
    · have d : DifferentiableAt ℝ (u i) θ :=
        dif (sm.contDiffAt.mul (sm.contDiffAt.mul ((X.sm1 i θ g).div ((X.sm θ g).add contDiffAt_const) (pp θ).ne')))
      refine ⟨d, pd_eq d (((ld_pd dψ i).fun_mul ((ld_pd dψ i).fun_mul ((X.d2 i θ g).fun_div ((X.d1 i θ g).add_const ε) (pp _).ne'))).congr_deriv ?_)⟩
      --> ⊢ pd i ψ θ * (ψ (θ + 0 • Pi.single i 1) * (P1 i (θ + 0 • Pi.single i 1) / (P (θ + 0 • Pi.single i 1) + ε))) + ψ (θ + 0 • Pi.single i 1) * (pd i ψ θ * (P1 i (θ + 0 • Pi.single i 1) / (P (θ + 0 • Pi.single i 1) + ε)) + ψ (θ + 0 • Pi.single i 1) * ((P2 i θ * (P (θ + 0 • Pi.single i 1) + ε) - P1 i (θ + 0 • Pi.single i 1) * P1 i θ) / (P (θ + 0 • Pi.single i 1) + ε) ^ 2)) = …
      have := pp θ
      --> this : 0 < P θ + ε
      simp only [zero_smul, add_zero]; field_simp; /-> ⊢ ψ θ * (pd i ψ θ * P1 i θ * (P θ + ε) + (pd i ψ θ * P1 i θ * (P θ + ε) + ψ θ * ((P θ + ε) * P2 i θ - P1 i θ ^ 2))) = ψ θ * (pd i ψ θ * P1 i θ * (P θ + ε) * 2 + ψ θ * ((P θ + ε) * P2 i θ - P1 i θ ^ 2)) -/ ring
    --> g : ¬Good θ
    · have z := node sm per anti g
      --> z : ψ θ = 0
      have : HasFDerivAt (u i) (0 : Angles →L[ℝ] ℝ) θ := by
        obtain ⟨C, h⟩ := bq _ (X.b1 i)
        --> C : ℝ;  h : ∀ (θ : Angles), |P1 i θ / (P θ + ε)| ≤ C
        have a := dψ.isBigO_sub
        --> a : (fun x => ψ x - ψ θ) =O[𝓝 θ] fun x => x - θ
        have b : Tendsto (fun η => ψ η * (P1 i η / (P η + ε))) (𝓝 θ) (𝓝 0) :=
          Tendsto.zero_mul_isBoundedUnder_le (z ▸ sm.continuous.tendsto θ) (isBoundedUnder_of ⟨C, h⟩)
        have := a.norm_right.mul_isLittleO ((Asymptotics.isLittleO_one_iff ℝ).2 b)
        --> this : (fun x => (ψ x - ψ θ) * (ψ x * (P1 i x / (P x + ε)))) =o[𝓝 θ] fun x => ‖x - θ‖ * 1
        rw [hasFDerivAt_iff_isLittleO]
        --> ⊢ (fun x' => u i x' - u i θ - 0 (x' - θ)) =o[𝓝 θ] fun x' => x' - θ
        simpa [u, z] using this
      exact ⟨this.differentiableAt, by simp [pd, this.fderiv, z]⟩
  have c := sm.continuous
  --> c0 : c✝ > 0;  hc : ∀ (θ : Angles), Good θ → potential θ ≤ E → c✝ ≤ P θ
  --> hε : ∀ (V P t : ℝ), 0 ≤ V → 0 ≤ P → (V ≤ E → c✝ ≤ P) → 0 ≤ t → t ≤ 2 * ε → t * (E - V) ≤ δ * P
  --> c : Continuous ψ
  rw [← integral_const_mul]
  --> ⊢ ∫ (a : Angles) in oneTurn, (E - δ) * ψ a ^ 2 ≤ ∫ (θ : Angles) in oneTurn, kinetic ψ θ + potential θ * ψ θ ^ 2
  refine div_le u (fun i θ => (key i θ).1) (fun i θ => by simp only [u, per, X.per, X.per1]) (fun i => ?_) (1 / (2 * radius ^ 2))
    (Continuous.integrableOn_Icc (by fun_prop)) (energy_int sm per anti) fun θ => ?_
  --> i : Fin electrons  ⊢ Bd (pd i (u i))
  · rw [funext fun θ => (key i θ).2]
    --> ⊢ Bd fun θ => 2 * ψ θ * pd i ψ θ * (P1 i θ / (P θ + ε)) + ψ θ ^ 2 * (P2 i θ / (P θ + ε) - P1 i θ / (P θ + ε) * (P1 i θ / (P θ + ε)))
    have a := bd_all (bq _ (X.b1 i))
    --> a : Bd fun θ => P1 i θ / (P θ + ε)
    have c1 := sm.continuous_fderiv (by simp)
    --> c1 : Continuous (fderiv ℝ ψ)
    exact ((bd_cont (by unfold pd; fun_prop)).mul a).add ((bd_cont (by fun_prop)).mul ((bd_all (bq _ (X.b2 i))).sub (a.mul a)))
  --> θ : Angles
  --> ⊢ (E - δ) * ψ θ ^ 2 + 1 / (2 * radius ^ 2) * ∑ i, pd i (u i) θ ≤ kinetic ψ θ + potential θ * ψ θ ^ 2
  · have a : 1 / (2 * radius ^ 2) * ∑ i, pd i (u i) θ ≤ kinetic ψ θ + ψ θ ^ 2 * ((∑ i, P2 i θ) / (2 * radius ^ 2) / (P θ + ε)) := by
      simp only [kinetic, sum_div, mul_sum, ← sum_add_distrib]
      --> ⊢ ∑ i, 1 / (2 * radius ^ 2) * pd i (u i) θ ≤ ∑ x, ((fderiv ℝ ψ θ) (Pi.single x 1) ^ 2 / (2 * radius ^ 2) + ψ θ ^ 2 * (P2 x θ / (2 * radius ^ 2) / (P θ + ε)))
      refine sum_le_sum fun i _ => ?_
      --> i : Fin electrons;  x✝ : i ∈ univ
      --> ⊢ 1 / (2 * radius ^ 2) * pd i (u i) θ ≤ (fderiv ℝ ψ θ) (Pi.single i 1) ^ 2 / (2 * radius ^ 2) + ψ θ ^ 2 * (P2 i θ / (2 * radius ^ 2) / (P θ + ε))
      rw [(key i θ).2, ← sub_nonneg]
      --> ⊢ 0 ≤ … - 1 / (2 * radius ^ 2) * (2 * ψ θ * pd i ψ θ * (P1 i θ / (P θ + ε)) + ψ θ ^ 2 * (P2 i θ / (P θ + ε) - P1 i θ / (P θ + ε) * (P1 i θ / (P θ + ε))))
      refine le_of_le_of_eq (by positivity : 0 ≤ (pd i ψ θ - ψ θ * (P1 i θ / (P θ + ε))) ^ 2 / (2 * radius ^ 2)) ?_
      --> ⊢ (pd i ψ θ - ψ θ * (P1 i θ / (P θ + ε))) ^ 2 / (2 * radius ^ 2) = …
      unfold pd; /-> ⊢ ((fderiv ℝ ψ θ) (Pi.single i 1) - ψ θ * (P1 i θ / (P θ + ε))) ^ 2 / (2 * radius ^ 2) = … - 1 / (2 * radius ^ 2) * (2 * ψ θ * (fderiv ℝ ψ θ) (Pi.single i 1) * (P1 i θ / (P θ + ε)) + …) -/ ring
    by_cases g : Good θ
    swap
    --> g : ¬Good θ
    · simpa [node sm per anti g] using a
    --> g : Good θ
    have b : (∑ i, P2 i θ) / (2 * radius ^ 2) / (P θ + ε) ≤ potential θ - E + δ := by
      rw [div_le_iff₀ (pp θ)]
      --> ⊢ (∑ i, P2 i θ) / (2 * radius ^ 2) ≤ (potential θ - E + δ) * (P θ + ε)
      have l := X.loc θ
      --> l : 0 ≤ 1 * ((-∑ i, P2 i θ) / (2 * radius ^ 2) + (potential θ - E) * P θ)
      rw [neg_div] at l
      --> l : 0 ≤ 1 * (-((∑ i, P2 i θ) / (2 * radius ^ 2)) + (potential θ - E) * P θ)
      nlinarith [hε _ _ ε (pot_nonneg θ) (X.nn θ) (hc θ g) ε0.le (by linarith), mul_pos δ0 ε0]
    nlinarith [mul_le_mul_of_nonneg_left b (sq_nonneg (ψ θ))]

lemma cutoff {ε : ℝ} (ε0 : 0 < ε) : ∃ G G' : ℝ → ℝ, ContDiff ℝ (⊤ : ℕ∞) G ∧ (∀ t, HasDerivAt G (G' t) t) ∧
    (∀ t, 0 ≤ G' t ∧ G' t ≤ 1) ∧ (∀ t ≤ ε, G t = 0) ∧ ∀ t ≥ 0, 0 ≤ G t ∧ G t ≤ t ∧ t - G t ≤ 2 * ε := by
  let g : ℝ → ℝ := fun t => smoothTransition (t / ε - 1)
  have s : ContDiff ℝ (⊤ : ℕ∞) g := smoothTransition.contDiff.comp (by fun_prop)
  have d : ∀ t, HasDerivAt (fun t => ∫ x in (0 : ℝ)..t, g x) (g t) t := fun t => (s.continuous.integral_hasStrictDerivAt 0 t).hasDerivAt
  have nn : ∀ t ≥ 0, 0 ≤ ∫ x in (0 : ℝ)..t, g x := fun t h => intervalIntegral.integral_nonneg h fun _ _ => smoothTransition.nonneg _
  have I := fun a b => s.continuous.intervalIntegrable (μ := volume) a b
  --> I : ∀ (a b : ℝ), IntervalIntegrable g volume a b
  refine ⟨_, g, ?_, d, fun t => ⟨smoothTransition.nonneg _, smoothTransition.le_one _⟩, fun t h => ?_, fun t h => ⟨nn t h, ?_, ?_⟩⟩
  --> ⊢ ContDiff ℝ ↑⊤ fun t => ∫ (x : ℝ) in 0..t, g x
  · exact contDiff_infty_iff_deriv.2 ⟨fun t => (d t).differentiableAt, by rwa [funext fun t => (d t).deriv]⟩
  --> t : ℝ;  h : t ≤ ε  ⊢ ∫ (x : ℝ) in 0..t, g x = 0
  · rw [intervalIntegral.integral_congr (g := fun _ => 0) fun x m => ?_]; /-> ⊢ ∫ (x : ℝ) in 0..t, 0 = 0 -/ · simp
    --> x : ℝ;  m : x ∈ Set.uIcc 0 t  ⊢ g x = (fun x => 0) x
    exact smoothTransition.zero_of_nonpos (by rw [sub_nonpos, div_le_one ε0]; /-> ⊢ x ≤ ε -/ exact m.2.trans (max_le ε0.le h))
  --> t : ℝ;  h : t ≥ 0  ⊢ ∫ (x : ℝ) in 0..t, g x ≤ t
  · simpa using intervalIntegral.integral_mono_on (g := fun _ => 1) h (I _ _) (by simp) fun x _ => smoothTransition.le_one _
  --> t : ℝ;  h : t ≥ 0  ⊢ t - ∫ (x : ℝ) in 0..t, g x ≤ 2 * ε
  · rcases le_total t (2 * ε) with l | l
    --> l : t ≤ 2 * ε
    · linarith [nn t h]
    --> l : 2 * ε ≤ t
    rw [← intervalIntegral.integral_add_adjacent_intervals (I 0 (2 * ε)) (I _ t),
      intervalIntegral.integral_congr (a := 2 * ε) (g := fun _ => 1) fun x m => ?_]
    --> ⊢ t - ((∫ (x : ℝ) in 0..2 * ε, g x) + ∫ (x : ℝ) in 2 * ε..t, 1) ≤ 2 * ε
    · have := nn (2 * ε) (by positivity); simp; /-> this : 0 ≤ ∫ (x : ℝ) in 0..2 * ε, g x  ⊢ t ≤ 2 * ε + ((∫ (x : ℝ) in 0..2 * ε, g x) + (t - 2 * ε)) -/ linarith
    --> x : ℝ;  m : x ∈ Set.uIcc (2 * ε) t  ⊢ g x = (fun x => 1) x
    rw [Set.uIcc_of_le l] at m
    --> m : x ∈ Set.Icc (2 * ε) t
    exact smoothTransition.one_of_one_le (by rw [le_sub_iff_add_le, le_div_iff₀ ε0]; /-> ⊢ (1 + 1) * ε ≤ x -/ linarith [m.1])

def vand (θ : Angles) : ℝ := ∏ i, ∏ j ∈ Iio i, sin ((θ i - θ j) / 2)
lemma vand_smooth : ContDiff ℝ (⊤ : ℕ∞) vand := contDiff_prod fun i _ => contDiff_prod fun j _ => by fun_prop
lemma vand_ne {θ} : vand θ ≠ 0 ↔ Good θ := by
  simp only [vand, prod_ne_zero_iff, mem_univ, mem_Iio, true_imp_iff]
  --> ⊢ (∀ (a a_1 : Fin electrons), a_1 < a → sin ((θ a - θ a_1) / 2) ≠ 0) ↔ Good θ
  refine ⟨fun h i j n => ?_, fun h i j l => abs_ne_zero.1 (h i j l.ne')⟩
  --> h : ∀ (a a_1 : Fin electrons), a_1 < a → sin ((θ a - θ a_1) / 2) ≠ 0;  i j : Fin electrons;  n : i ≠ j
  --> ⊢ sn θ i j ≠ 0
  rcases n.lt_or_gt with l | l
  --> l : i < j
  · rw [sn_comm]; exact abs_ne_zero.2 (h _ _ l)
  --> l : j < i
  · exact abs_ne_zero.2 (h _ _ l)
lemma vand_swap {i j} (n : i ≠ j) (θ : Angles) : vand (θ ∘ Equiv.swap i j) = -vand θ := by
  have := (Equiv.swap i j).prod_Iio_comp_eq_sign_mul_prod (f := fun a b => sin ((θ b - θ a) / 2))
    fun a b => by rw [← sin_neg]; congr 1; /-> a b : Fin electrons  ⊢ (θ b - θ a) / 2 = -((θ a - θ b) / 2) -/ ring
  --> this : ∏ j_1, ∏ i_1 < j_1, sin ((θ ((Equiv.swap i j) j_1) - θ ((Equiv.swap i j) i_1)) / 2) = ↑↑(Equiv.Perm.sign (Equiv.swap i j)) * ∏ j, ∏ i < j, sin ((θ j - θ i) / 2)
  simpa [vand, n] using this
lemma vand_per (odd : Odd electrons) (k θ) : vand (θ + Pi.single k (2 * π)) = vand θ := by
  have a : ∀ i j, sin (((θ + Pi.single k (2 * π) : Angles) i - (θ + Pi.single k (2 * π) : Angles) j) / 2) =
      (if i = k then -1 else 1) * (if j = k then -1 else 1) * sin ((θ i - θ j) / 2) := by
    intro i j
    --> i j : Fin electrons
    simp only [Pi.add_apply, Pi.single_apply]; split_ifs
    --> h✝¹ : i = k;  h✝ : j = k  ⊢ sin ((θ i + 2 * π - (θ j + 2 * π)) / 2) = -1 * -1 * sin ((θ i - θ j) / 2)
    · simp
    --> h✝¹ : i = k;  h✝ : ¬j = k  ⊢ sin ((θ i + 2 * π - (θ j + 0)) / 2) = -1 * 1 * sin ((θ i - θ j) / 2)
    · rw [show (θ i + 2 * π - (θ j + 0)) / 2 = (θ i - θ j) / 2 + π by ring]; /-> ⊢ sin ((θ i - θ j) / 2 + π) = -1 * 1 * sin ((θ i - θ j) / 2) -/ simp
    --> h✝¹ : ¬i = k;  h✝ : j = k  ⊢ sin ((θ i + 0 - (θ j + 2 * π)) / 2) = 1 * -1 * sin ((θ i - θ j) / 2)
    · rw [show (θ i + 0 - (θ j + 2 * π)) / 2 = (θ i - θ j) / 2 - π by ring]; /-> ⊢ sin ((θ i - θ j) / 2 - π) = 1 * -1 * sin ((θ i - θ j) / 2) -/ simp
    --> h✝¹ : ¬i = k;  h✝ : ¬j = k  ⊢ sin ((θ i + 0 - (θ j + 0)) / 2) = 1 * 1 * sin ((θ i - θ j) / 2)
    · simp
  simp only [vand, a, prod_mul_distrib]
  --> ⊢ ((∏ x, ∏ x_1 < x, if x = k then -1 else 1) * ∏ x, ∏ x < x, if x = k then -1 else 1) * ∏ x, ∏ x_1 < x, sin ((θ x - θ x_1) / 2) = ∏ i, ∏ j < i, sin ((θ i - θ j) / 2)
  rw [prod_comm' (s := univ) (t := fun i => Iio i) (t' := univ) (s' := fun j => Ioi j) (f := fun _ j => if j = k then (-1 : ℝ) else 1) (by simp)]
  --> ⊢ (… * ∏ y, ∏ x > y, if y = k then -1 else 1) * … = ∏ i, ∏ j < i, sin ((θ i - θ j) / 2)
  simp only [prod_const, ite_pow, one_pow, prod_ite_eq', mem_univ, if_true, ← pow_add, Fin.card_Iio, Fin.card_Ioi]
  --> ⊢ (-1) ^ (↑k + (electrons - 1 - ↑k)) * … = ∏ i, ∏ j < i, sin ((θ i - θ j) / 2)
  rw [Even.neg_one_pow, one_mul]
  --> ⊢ Even (↑k + (electrons - 1 - ↑k))
  obtain ⟨m, e⟩ := odd; /-> m : ℕ;  e : electrons = 2 * m + 1 -/ exact ⟨m, by have := k.2; /-> this : ↑k < electrons  ⊢ ↑k + (electrons - 1 - ↑k) = m + m -/ omega⟩

/-- The converse: a function that vanishes at collisions, with local energy at most `E`. -/
theorem Trial.upper {Φ E E'} (T : Trial Φ (-1) E) (z : ∀ θ, ¬Good θ → Φ θ = 0) (odd : Odd electrons) (lt : E < E') : ¬Claim E' := by
  obtain ⟨P1, P2, X⟩ := T.ext
  --> P1 P2 : Fin electrons → Angles → ℝ;  X : Ext (lift fun x => Φ) P1 P2 (-1) E
  have sym := lift_perm Φ
  --> sym : ∀ (τ : Equiv.Perm (Fin electrons)) (θ : Angles), lift (fun x => Φ) (θ ∘ ⇑τ) = lift (fun x => Φ) θ
  have van : ∀ θ, ¬Good θ → Tendsto (lift fun _ => Φ) (𝓝 θ) (𝓝 0) := by
    intro θ g
    --> θ : Angles;  g : ¬Good θ
    simp only [Good, not_forall, not_not] at g
    --> g : ∃ x x_1, ∃ (_ : x ≠ x_1), sn θ x x_1 = 0
    obtain ⟨i, j, n, e⟩ := g
    --> i j : Fin electrons;  n : i ≠ j;  e : sn θ i j = 0
    unfold lift
    --> ⊢ Tendsto (fun θ => ∑ σ, if StrictMono (rep (θ ∘ ⇑σ)) then (fun x => Φ) σ (rep (θ ∘ ⇑σ)) else 0) (𝓝 θ) (𝓝 0)
    rw [← sum_const_zero (s := (univ : Finset (Equiv.Perm (Fin electrons)))) (M := ℝ)]
    --> ⊢ Tendsto (fun θ => ∑ σ, if StrictMono (rep (θ ∘ ⇑σ)) then (fun x => Φ) σ (rep (θ ∘ ⇑σ)) else ∑ _x, 0) (𝓝 θ) (𝓝 (∑ _x, 0))
    refine tendsto_finset_sum _ fun σ _ => Metric.tendsto_nhds.2 fun ε ε0 => ?_
    --> σ : Equiv.Perm (Fin electrons);  x✝ : σ ∈ univ;  ε : ℝ;  ε0 : ε > 0
    --> ⊢ ∀ᶠ (x : Angles) in 𝓝 θ, dist (if StrictMono (rep (x ∘ ⇑σ)) then (fun x => Φ) σ (rep (x ∘ ⇑σ)) else ∑ _x, 0) 0 < ε
    have K : IsCompact (Cell ∩ Φ ⁻¹' Set.Ici ε) := cell_compact.of_isClosed_subset
      (T.sm.cont.preimage_isClosed_of_isClosed cell_compact.isClosed isClosed_Ici) Set.inter_subset_left
    obtain ⟨c, c0, h⟩ := K.exists_forall_le' (sn_cont (σ.symm i) (σ.symm j)).continuousOn (a := 0) fun η m =>
      (sn_nonneg _ _ _).lt_of_ne' fun e => (ε0.trans_le m.2).ne' (z η fun g => g _ _ (σ.symm.injective.ne n) e)
    --> c : ℝ;  c0 : 0 < c;  h : ∀ b ∈ Cell ∩ Φ ⁻¹' Set.Ici ε, c ≤ sn b ((Equiv.symm σ) i) ((Equiv.symm σ) j)
    filter_upwards [((sn_cont i j).tendsto θ).eventually (gt_mem_nhds (e ▸ c0))] with η l
    --> η : Angles;  l : sn η i j < c
    --> ⊢ dist (if StrictMono (rep (η ∘ ⇑σ)) then Φ (rep (η ∘ ⇑σ)) else ∑ _x, 0) 0 < ε
    simp only [sum_const_zero, dist_zero_right]
    --> ⊢ ‖if StrictMono (rep (η ∘ ⇑σ)) then Φ (rep (η ∘ ⇑σ)) else 0‖ < ε
    split_ifs with o
    --> o : StrictMono (rep (η ∘ ⇑σ))  ⊢ ‖Φ (rep (η ∘ ⇑σ))‖ < ε
    · rw [Real.norm_of_nonneg (T.pos _ (rep_alc o)).le]
      --> ⊢ Φ (rep (η ∘ ⇑σ)) < ε
      by_contra q
      --> q : ¬Φ (rep (η ∘ ⇑σ)) < ε  ⊢ False
      have := h _ ⟨rep_cell o, not_lt.1 q⟩
      --> this : c ≤ sn (rep (η ∘ ⇑σ)) ((Equiv.symm σ) i) ((Equiv.symm σ) j)
      rw [sn_rep] at this
      --> this : c ≤ sn (η ∘ ⇑σ) ((Equiv.symm σ) i) ((Equiv.symm σ) j)
      exact l.not_ge (by simpa [sn] using this)
    --> o : ¬StrictMono (rep (η ∘ ⇑σ))  ⊢ ‖0‖ < ε
    · simpa
  --> van : ∀ (θ : Angles), ¬Good θ → Tendsto (lift fun x => Φ) (𝓝 θ) (𝓝 0)
  generalize (lift fun _ => Φ) = P at X sym van
  --> P : Angles → ℝ;  X : Ext P P1 P2 (-1) E
  --> sym : ∀ (τ : Equiv.Perm (Fin electrons)) (θ : Angles), P (θ ∘ ⇑τ) = P θ
  --> van : ∀ (θ : Angles), ¬Good θ → Tendsto P (𝓝 θ) (𝓝 0)
  have R := radius_pos
  --> R : 0 < radius
  obtain ⟨θ0, m0, g0⟩ : ∃ θ0 : Angles, (∀ i, θ0 i ∈ Set.Ioo 0 (2 * π)) ∧ Good θ0 := by
    have m : ∀ i : Fin electrons, π + arctan i ∈ Set.Ioo 0 (2 * π) := fun i =>
      ⟨by linarith [neg_pi_div_two_lt_arctan i, pi_pos], by linarith [arctan_lt_pi_div_two i, pi_pos]⟩
    exact ⟨_, m, Alc.good ⟨fun i j l => by simpa using l, fun i j => by linarith [(m i).2, (m j).1]⟩⟩
  obtain ⟨c1, c10, h1⟩ := X.low (potential θ0)
  --> c1 : ℝ;  c10 : c1 > 0;  h1 : ∀ (θ : Angles), Good θ → potential θ ≤ potential θ0 → c1 ≤ P θ
  have h1 := h1 θ0 g0 le_rfl
  --> h1 : c1 ≤ P θ0
  set B := (E + E') / 2 with hB
  obtain ⟨c, c0, hc⟩ := X.low B
  --> c : ℝ;  c0 : c > 0;  hc : ∀ (θ : Angles), Good θ → potential θ ≤ B → c ≤ P θ
  obtain ⟨ε1, ε10, hε⟩ := small_eps c0 (show 0 < B - E by linarith) B
  --> ε1 : ℝ;  ε10 : ε1 > 0
  --> hε : ∀ (V P t : ℝ), 0 ≤ V → 0 ≤ P → (V ≤ B → c ≤ P) → 0 ≤ t → t ≤ 2 * ε1 → t * (B - V) ≤ (B - E) * P
  have ε0 : 0 < min ε1 (c1 / 4) := by positivity
  obtain ⟨G, G', Gs, Gd, G1, G0, Gb⟩ := cutoff ε0
  --> G G' : ℝ → ℝ;  Gs : ContDiff ℝ (↑⊤) G;  Gd : ∀ (t : ℝ), HasDerivAt G (G' t) t
  --> G1 : ∀ (t : ℝ), 0 ≤ G' t ∧ G' t ≤ 1;  G0 : ∀ t ≤ min ε1 (c1 / 4), G t = 0
  --> Gb : ∀ t ≥ 0, 0 ≤ G t ∧ G t ≤ t ∧ t - G t ≤ 2 * min ε1 (c1 / 4)
  have near : ∀ θ, ¬Good θ → ∀ᶠ η in 𝓝 θ, G (P η) = 0 := fun θ g =>
    ((van θ g).eventually (ge_mem_nhds ε0)).mono fun η => G0 _
  let S : Angles → ℝ := fun θ => Real.sign (vand θ)
  have S2 : ∀ θ, Good θ → S θ ^ 2 = 1 := fun θ g => by
    --> θ : Angles;  g : Good θ  ⊢ S θ ^ 2 = 1
    rcases sign_apply_eq_of_ne_zero _ (vand_ne.2 g) with e | e <;> simp [S, e]
  let ψ : Angles → ℝ := fun θ => S θ * G (P θ)
  let u : Fin electrons → Angles → ℝ := fun i θ => G (P θ) * P1 i θ
  have ψg : ∀ θ, Good θ → ψ =ᶠ[𝓝 θ] fun η => S θ * G (P η) := fun θ g => by
    --> θ : Angles;  g : Good θ  ⊢ ψ =ᶠ[𝓝 θ] fun η => S θ * G (P η)
    rcases (vand_ne.2 g).lt_or_gt with l | l
    --> l : vand θ < 0
    · exact ((vand_smooth.continuous.tendsto θ).eventually (gt_mem_nhds l)).mono fun η e => by simp only [ψ, S, sign_of_neg l, sign_of_neg e]
    --> l : 0 < vand θ
    · exact ((vand_smooth.continuous.tendsto θ).eventually (lt_mem_nhds l)).mono fun η e => by simp only [ψ, S, sign_of_pos l, sign_of_pos e]
  have ψb : ∀ θ, ¬Good θ → ψ =ᶠ[𝓝 θ] fun _ => 0 := fun θ g => (near θ g).mono fun η e => by simp [ψ, e]
  --> ψb : ∀ (θ : Angles), ¬Good θ → ψ =ᶠ[𝓝 θ] fun x => 0
  have ub : ∀ i θ, ¬Good θ → u i =ᶠ[𝓝 θ] fun _ => 0 := fun i θ g => (near θ g).mono fun η e => by simp [u, e]
  --> ub : ∀ (i : Fin electrons) (θ : Angles), ¬Good θ → u i =ᶠ[𝓝 θ] fun x => 0
  have sm : ContDiff ℝ (⊤ : ℕ∞) ψ := contDiff_iff_contDiffAt.2 fun θ => by
    --> θ : Angles  ⊢ ContDiffAt ℝ (↑⊤) ψ θ
    by_cases g : Good θ
    --> g : Good θ
    · exact (contDiffAt_const.mul (Gs.contDiffAt.comp θ (X.sm θ g))).congr_of_eventuallyEq (ψg θ g)
    --> g : ¬Good θ
    · exact contDiffAt_const.congr_of_eventuallyEq (ψb θ g)
  have us : ∀ i, ContDiff ℝ (⊤ : ℕ∞) (u i) := fun i => contDiff_iff_contDiffAt.2 fun θ => by
    --> i : Fin electrons;  θ : Angles  ⊢ ContDiffAt ℝ (↑⊤) (u i) θ
    by_cases g : Good θ
    --> g : Good θ
    · exact (Gs.contDiffAt.comp θ (X.sm θ g)).mul (X.sm1 i θ g)
    --> g : ¬Good θ
    · exact contDiffAt_const.congr_of_eventuallyEq (ub i θ g)
  have per : ∀ i θ, ψ (θ + Pi.single i (2 * π)) = ψ θ := fun i θ => by simp only [ψ, S, vand_per odd, X.per]
  have anti : ∀ i j : Fin electrons, i ≠ j → ∀ θ, ψ (θ ∘ Equiv.swap i j) = -ψ θ := fun i j n θ => by
    --> i j : Fin electrons;  n : i ≠ j;  θ : Fin electrons → ℝ  ⊢ ψ (θ ∘ ⇑(Equiv.swap i j)) = -ψ θ
    simp only [ψ, S, vand_swap n, sym, Real.sign_neg, neg_mul]
  intro cl
  --> cl : Claim E'  ⊢ False
  have I : IntegrableOn (fun θ => ψ θ ^ 2) oneTurn := (sm.continuous.pow 2).integrableOn_Icc
  have pos : 0 < ∫ θ in oneTurn, ψ θ ^ 2 := by
    rw [setIntegral_pos_iff_support_of_nonneg_ae (.of_forall fun θ => sq_nonneg (ψ θ)) I]
    --> ⊢ 0 < volume ((Function.support fun θ => ψ θ ^ 2) ∩ oneTurn)
    refine Measure.measure_pos_of_mem_nhds (x := θ0) _ (inter_mem ((sm.continuous.pow 2).isOpen_support.mem_nhds ?_)
      (pi_Icc_mem_nhds (fun i => (m0 i).1) fun i => (m0 i).2))
    --> ⊢ θ0 ∈ Function.support (ψ ^ 2)
    have : 0 < G (P θ0) := by linarith [(Gb _ (X.nn θ0)).2.2, min_le_right ε1 (c1 / 4)]
    show (S θ0 * G (P θ0)) ^ 2 ≠ 0
    rw [mul_pow, S2 _ g0]; /-> ⊢ 1 * G (P θ0) ^ 2 ≠ 0 -/ positivity
  have := div_le u (fun i θ => dif (us i).contDiffAt) (fun i θ => by simp only [u, X.per, X.per1])
    (fun i => bd_cont (((us i).continuous_fderiv (by simp)).clm_apply continuous_const)) (-(1 / (2 * radius ^ 2)))
    (energy_int sm per anti) (I.const_mul B) fun θ => by
      --> θ : Angles
      --> ⊢ kinetic ψ θ + potential θ * ψ θ ^ 2 + -(1 / (2 * radius ^ 2)) * ∑ i, pd i (u i) θ ≤ B * ψ θ ^ 2
      by_cases g : Good θ
      swap
      --> g : ¬Good θ
      · simp [kinetic, pd, (ψb θ g).fderiv_eq, fun i => (ub i θ g).fderiv_eq (𝕜 := ℝ), (ψb θ g).eq_of_nhds]
      --> g : Good θ
      have dG : ∀ i, LD i (fun η => G (P η)) (G' (P θ) * P1 i θ) θ := fun i => (Gd (P θ)).comp_of_eq 0 (X.d1 i θ g) (by simp)
      have a : kinetic ψ θ + G (P θ) * ((∑ i, P2 i θ) / (2 * radius ^ 2)) ≤ 1 / (2 * radius ^ 2) * ∑ i, pd i (u i) θ := by
        simp only [kinetic, sum_div, mul_sum, ← sum_add_distrib]
        --> ⊢ ∑ x, ((fderiv ℝ ψ θ) (Pi.single x 1) ^ 2 / (2 * radius ^ 2) + G (P θ) * (P2 x θ / (2 * radius ^ 2))) ≤ ∑ i, 1 / (2 * radius ^ 2) * pd i (u i) θ
        refine sum_le_sum fun i _ => ?_
        --> i : Fin electrons;  x✝ : i ∈ univ
        --> ⊢ (fderiv ℝ ψ θ) (Pi.single i 1) ^ 2 / (2 * radius ^ 2) + G (P θ) * (P2 i θ / (2 * radius ^ 2)) ≤ 1 / (2 * radius ^ 2) * pd i (u i) θ
        have e1 : fderiv ℝ ψ θ (Pi.single i 1) = _ := pd_eq (dif sm.contDiffAt) (ld_congr (f := fun η => S θ * G (P η)) ((dG i).const_mul (S θ)) (ψg θ g))
        --> e1 : (fderiv ℝ ψ θ) (Pi.single i 1) = S θ * (G' (P θ) * P1 i θ)
        rw [e1, pd_eq (dif (us i).contDiffAt) ((dG i).fun_mul (X.d2 i θ g)), mul_pow, S2 θ g, ← sub_nonneg]
        --> ⊢ 0 ≤ 1 / (2 * radius ^ 2) * (G' (P θ) * P1 i θ * P1 i (θ + 0 • Pi.single i 1) + (fun η => G (P η)) (θ + 0 • Pi.single i 1) * P2 i θ) - (1 * (G' (P θ) * P1 i θ) ^ 2 / (2 * radius ^ 2) + …)
        obtain ⟨x, y⟩ := G1 (P θ)
        --> x : 0 ≤ G' (P θ);  y : G' (P θ) ≤ 1
        have y := sub_nonneg.2 y
        --> y : 0 ≤ 1 - G' (P θ)
        refine le_of_le_of_eq (by positivity : 0 ≤ G' (P θ) * (1 - G' (P θ)) * P1 i θ ^ 2 / (2 * radius ^ 2)) ?_
        --> ⊢ G' (P θ) * (1 - G' (P θ)) * P1 i θ ^ 2 / (2 * radius ^ 2) = …
        simp only [zero_smul, add_zero]; /-> ⊢ … = 1 / (2 * radius ^ 2) * (G' (P θ) * P1 i θ * P1 i θ + G (P θ) * P2 i θ) - … -/ ring
      obtain ⟨x, y, w⟩ := Gb _ (X.nn θ)
      --> x : 0 ≤ G (P θ);  y : G (P θ) ≤ P θ;  w : P θ - G (P θ) ≤ 2 * min ε1 (c1 / 4)
      have b := hε _ _ (P θ - G (P θ)) (pot_nonneg θ) (X.nn θ) (hc θ g) (by linarith) (by linarith [min_le_left ε1 (c1 / 4)])
      --> b : (P θ - G (P θ)) * (B - potential θ) ≤ (B - E) * P θ
      have l := X.loc θ
      --> l : 0 ≤ -1 * ((-∑ i, P2 i θ) / (2 * radius ^ 2) + (potential θ - E) * P θ)
      rw [neg_div] at l
      --> l : 0 ≤ -1 * (-((∑ i, P2 i θ) / (2 * radius ^ 2)) + (potential θ - E) * P θ)
      rw [show ψ θ ^ 2 = G (P θ) ^ 2 by simp only [ψ, mul_pow, S2 θ g, one_mul]]
      --> ⊢ kinetic ψ θ + potential θ * G (P θ) ^ 2 + -(1 / (2 * radius ^ 2)) * ∑ i, pd i (u i) θ ≤ B * G (P θ) ^ 2
      linarith [mul_nonneg x l, mul_le_mul_of_nonneg_left b x]
  --> this : ∫ (θ : Angles) in oneTurn, kinetic ψ θ + potential θ * ψ θ ^ 2 ≤ ∫ (θ : Angles) in oneTurn, B * ψ θ ^ 2
  rw [integral_const_mul] at this
  --> this : ∫ (θ : Angles) in oneTurn, kinetic ψ θ + potential θ * ψ θ ^ 2 ≤ B * ∫ (a : Angles) in oneTurn, ψ a ^ 2
  nlinarith [cl ψ sm per anti]

lemma Alc.eventually {θ} (h : Alc θ) : ∀ᶠ η in 𝓝 θ, Alc η := by
  have a : ∀ᶠ η : Angles in 𝓝 θ, ∀ i j, i < j → η i < η j := eventually_all.2 fun i => eventually_all.2 fun j =>
    eventually_imp_distrib_left.2 fun l => (continuous_apply i).continuousAt.eventually_lt (continuous_apply j).continuousAt (h.1 l)
  have b : ∀ᶠ η : Angles in 𝓝 θ, ∀ i j, η i - η j < 2 * π := eventually_all.2 fun i => eventually_all.2 fun j =>
    ContinuousAt.eventually_lt (Continuous.continuousAt (by fun_prop)) continuousAt_const (h.2 i j)
  exact (a.and b).mono fun η e => ⟨fun i j => e.1 i j, e.2⟩

/-- The local energy in terms of the logarithm `L` of the trial function. -/
theorem trial_of_log {Φ L : Angles → ℝ} {L1 L2 : Fin electrons → Angles → ℝ} {s E} (sm : Sm Φ) (v : Inv Φ)
    (e : ∀ θ, Alc θ → Φ θ = exp (L θ)) (d1 : ∀ i θ, Alc θ → LD i L (L1 i θ) θ) (d2 : ∀ i θ, Alc θ → LD i (L1 i) (L2 i θ) θ)
    (h : ∀ θ, Alc θ → 0 ≤ s * (-(∑ i, (L2 i θ + L1 i θ ^ 2)) / (2 * radius ^ 2) + potential θ - E)) : Trial Φ s E := by
  refine ⟨sm, v, fun θ a => e θ a ▸ exp_pos _, fun θ a => ?_⟩
  --> θ : Angles;  a : Alc θ
  --> ⊢ 0 ≤ s * ((-∑ i, pd i (pd i Φ) θ) / (2 * radius ^ 2) + (potential θ - E) * Φ θ)
  have p1 : ∀ i θ, Alc θ → pd i Φ θ = exp (L θ) * L1 i θ := fun i θ a =>
    pd_eq (dif (sm θ a.c)) (ld_congr (f := fun θ => exp (L θ)) ((d1 i θ a).exp.congr_deriv (by simp)) (a.eventually.mono e))
  have p2 : ∀ i, pd i (pd i Φ) θ = exp (L θ) * (L2 i θ + L1 i θ ^ 2) := fun i =>
    pd_eq (dif (sm.pd i θ a.c)) (ld_congr (f := fun θ => exp (L θ) * L1 i θ)
      (((d1 i θ a).exp.fun_mul (d2 i θ a)).congr_deriv (by simp; ring)) (a.eventually.mono (p1 i)))
  simp only [p2, ← mul_sum, e θ a]
  --> ⊢ 0 ≤ s * (-(rexp (L θ) * ∑ i, (L2 i θ + L1 i θ ^ 2)) / (2 * radius ^ 2) + (potential θ - E) * rexp (L θ))
  exact (mul_nonneg (h θ a) (exp_pos (L θ)).le).trans_eq (by ring)

end Barta
end

/-! # The product of sines over all pairs, and its kinetic energy -/
noncomputable section
namespace Barta
open Real Finset

def ct (θ : Angles) (i j : Fin electrons) : ℝ := cos ((θ i - θ j) / 2) / sin ((θ i - θ j) / 2)
def free0 (θ : Angles) : ℝ := (∑ i, ∑ j, log (sin ((θ i - θ j) / 2))) / 2
def free1 (i : Fin electrons) (θ : Angles) : ℝ := (∑ j, ct θ i j) / 2
def free2 (i : Fin electrons) (θ : Angles) : ℝ := -(∑ j, 1 / sn θ i j ^ 2) / 4

lemma flip (θ : Angles) (i j) : (θ j - θ i) / 2 = -((θ i - θ j) / 2) := by ring
lemma ct_swap (θ i j) : ct θ j i = -ct θ i j := by rw [ct, ct, flip, cos_neg, sin_neg, div_neg]
lemma Good.ne {θ} (g : Good θ) {i j} (n : i ≠ j) : sin ((θ i - θ j) / 2) ≠ 0 := abs_ne_zero.1 (g i j n)

lemma vand_exp {θ} (a : Alc θ) : vand θ = exp (free0 θ) := by
  rw [free0, ← sum_Iio_symm _ (fun i j => by rw [flip, sin_neg, log_neg_eq_log]) (by simp)]
  --> ⊢ vand θ = rexp (∑ i, ∑ j < i, log (sin ((θ i - θ j) / 2)))
  simp only [exp_sum]
  --> ⊢ vand θ = ∏ x, ∏ x_1 < x, rexp (log (sin ((θ x - θ x_1) / 2)))
  exact prod_congr rfl fun i _ => prod_congr rfl fun j h => (exp_log (a.sin_pos (mem_Iio.1 h))).symm

lemma ld_half (θ : Angles) (k i j) : LD k (fun θ => (θ i - θ j) / 2) (((if i = k then 1 else 0) - (if j = k then 1 else 0)) / 2) θ := by
  have : ∀ i, HasDerivAt (fun t : ℝ => (θ + t • (Pi.single k 1 : Angles)) i) (if i = k then 1 else 0) 0 := fun i =>
    (((hasDerivAt_id (0 : ℝ)).mul_const ((Pi.single k 1 : Angles) i)).const_add (θ i)).congr_deriv (by simp [Pi.single_apply])
  exact ((this i).fun_sub (this j)).div_const 2

lemma ld_free0 {θ} (g : Good θ) (k) : LD k free0 (free1 k θ) θ := by
  have : ∀ i j, LD k (fun θ => log (sin ((θ i - θ j) / 2))) ((if i = k then ct θ i j else 0) / 2 + (if j = k then ct θ j i else 0) / 2) θ := fun i j => by
    --> i j : Fin electrons
    --> ⊢ LD k (fun θ => log (sin ((θ i - θ j) / 2))) ((if i = k then ct θ i j else 0) / 2 + (if j = k then ct θ j i else 0) / 2) θ
    by_cases n : i = j
    --> n : i = j
    · simpa [LD, n, ct] using hasDerivAt_const (0 : ℝ) (0 : ℝ)
    --> n : ¬i = j
    refine ((ld_half θ k i j).sin.log (by simpa using g.ne n)).congr_deriv ?_
    --> ⊢ cos ((fun θ => (θ i - θ j) / 2) (θ + 0 • Pi.single k 1)) * (((if i = k then 1 else 0) - if j = k then 1 else 0) / 2) / sin ((fun θ => (θ i - θ j) / 2) (θ + 0 • Pi.single k 1)) = (if i = k then ct θ i j else 0) / 2 + (if j = k then ct θ j i else 0) / 2
    rw [ct_swap θ i j]; simp only [zero_smul, add_zero, ct]; /-> ⊢ cos ((θ i - θ j) / 2) * … / sin ((θ i - θ j) / 2) = (if i = k then cos ((θ i - θ j) / 2) / sin ((θ i - θ j) / 2) else 0) / 2 + (if j = k then -(cos ((θ i - θ j) / 2) / sin ((θ i - θ j) / 2)) else 0) / 2 -/ split_ifs <;> ring
  refine ((HasDerivAt.fun_sum fun i _ => HasDerivAt.fun_sum fun j _ => this i j).div_const 2).congr_deriv ?_
  --> ⊢ (∑ i, ∑ i_1, ((if i = k then ct θ i i_1 else 0) / 2 + (if i_1 = k then ct θ i_1 i else 0) / 2)) / 2 = free1 k θ
  simp [free1, sum_add_distrib, ← sum_div]

lemma ld_free1 {θ} (g : Good θ) (i) : LD i (free1 i) (free2 i θ) θ := by
  have : ∀ j, LD i (fun θ => ct θ i j) (-(1 / sn θ i j ^ 2) / 2) θ := fun j => by
    --> j : Fin electrons  ⊢ LD i (fun θ => ct θ i j) (-(1 / sn θ i j ^ 2) / 2) θ
    by_cases n : i = j
    --> n : i = j
    · simpa [LD, n, ct, sn] using hasDerivAt_const (0 : ℝ) (0 : ℝ)
    --> n : ¬i = j
    refine ((ld_half θ i i j).cos.fun_div (ld_half θ i i j).sin (by simpa using g.ne n)).congr_deriv ?_
    simp only [zero_smul, add_zero, sn, sq_abs, if_true, if_neg (Ne.symm n)]
    --> ⊢ (-sin ((θ i - θ j) / 2) * ((1 - 0) / 2) * sin ((θ i - θ j) / 2) - cos ((θ i - θ j) / 2) * (cos ((θ i - θ j) / 2) * ((1 - 0) / 2))) / sin ((θ i - θ j) / 2) ^ 2 = -(1 / sin ((θ i - θ j) / 2) ^ 2) / 2
    linear_combination (-(1 / sin ((θ i - θ j) / 2) ^ 2) / 2) * sin_sq_add_cos_sq ((θ i - θ j) / 2)
  refine ((HasDerivAt.fun_sum fun j _ => this j).div_const 2).congr_deriv ?_
  --> ⊢ (∑ i_1, -(1 / sn θ i i_1 ^ 2) / 2) / 2 = free2 i θ
  rw [free2, ← sum_div, sum_neg_distrib]; /-> ⊢ (-∑ x, 1 / sn θ i x ^ 2) / 2 / 2 = (-∑ j, 1 / sn θ i j ^ 2) / 4 -/ ring

lemma free_energy {θ} (g : Good θ) : ∑ i, (free2 i θ + free1 i θ ^ 2) = -(electrons * ((electrons : ℝ) ^ 2 - 1) / 12) := by
  have z : ∀ i, ct θ i i = 0 := by simp [ct]
  have q : ∀ i j, i ≠ j → 1 / sn θ i j ^ 2 = 1 + ct θ j i * ct θ j i := fun i j n => by
    --> i j : Fin electrons;  n : i ≠ j  ⊢ 1 / sn θ i j ^ 2 = 1 + ct θ j i * ct θ j i
    have := g.ne n.symm; rw [sn_comm, sn, sq_abs, ct]; field_simp; /-> this : sin ((θ j - θ i) / 2) ≠ 0  ⊢ 1 = sin ((θ j - θ i) / 2) ^ 2 + cos ((θ j - θ i) / 2) ^ 2 -/ simp
  have T : ∀ i j k, ct θ i j * ct θ i k + ct θ j k * ct θ j i + ct θ k i * ct θ k j = -1 + (if i = j then 1 / sn θ i k ^ 2 else 0) +
      (if j = k then 1 / sn θ j i ^ 2 else 0) + (if k = i then 1 / sn θ k j ^ 2 else 0) + (if i = j then if j = k then 1 else 0 else 0) := by
    intro i j k
    --> i j k : Fin electrons
    by_cases a : i = j
    --> a : i = j
    · subst a; by_cases b : i = k
      --> b : i = k
      --> ⊢ ct θ i i * ct θ i k + ct θ i k * ct θ i i + ct θ k i * ct θ k i = (((-1 + if i = i then 1 / sn θ i k ^ 2 else 0) + if i = k then 1 / sn θ i i ^ 2 else 0) + if k = i then 1 / sn θ k i ^ 2 else 0) + if i = i then if i = k then 1 else 0 else 0
      · simp [b, z, sn]
      --> b : ¬i = k
      --> ⊢ ct θ i i * ct θ i k + ct θ i k * ct θ i i + ct θ k i * ct θ k i = (((-1 + if i = i then 1 / sn θ i k ^ 2 else 0) + if i = k then 1 / sn θ i i ^ 2 else 0) + if k = i then 1 / sn θ k i ^ 2 else 0) + if i = i then if i = k then 1 else 0 else 0
      · simp [b, Ne.symm b, z, q _ _ b]
    --> a : ¬i = j
    by_cases b : j = k
    --> b : j = k
    · subst b; /-> ⊢ ct θ i j * ct θ i j + ct θ j j * ct θ j i + ct θ j i * ct θ j j = (((-1 + if i = j then 1 / sn θ i j ^ 2 else 0) + if j = j then 1 / sn θ j i ^ 2 else 0) + if j = i then 1 / sn θ j j ^ 2 else 0) + if i = j then if j = j then 1 else 0 else 0 -/ simp [a, Ne.symm a, z, q _ _ (Ne.symm a)]
    --> b : ¬j = k
    by_cases c : k = i
    --> c : k = i
    · subst c; /-> a : ¬k = j  ⊢ ct θ k j * ct θ k k + ct θ j k * ct θ j k + ct θ k k * ct θ k j = (((-1 + if k = j then 1 / sn θ k k ^ 2 else 0) + if j = k then 1 / sn θ j k ^ 2 else 0) + if k = k then 1 / sn θ k j ^ 2 else 0) + if k = j then if j = k then 1 else 0 else 0 -/ simp [a, b, z, q _ _ a]
    --> c : ¬k = i
    have x := g.ne a; have y := g.ne b; have w := g.ne (Ne.symm c)
    --> x : sin ((θ i - θ j) / 2) ≠ 0;  y : sin ((θ j - θ k) / 2) ≠ 0;  w : sin ((θ i - θ k) / 2) ≠ 0
    simp only [if_neg a, if_neg b, if_neg c, add_zero, ct_swap θ i j, ct_swap θ i k, ct_swap θ j k]
    --> ⊢ ct θ i j * ct θ i k + ct θ j k * -ct θ i j + -ct θ i k * -ct θ j k = -1
    unfold ct; rw [show (θ i - θ k) / 2 = (θ i - θ j) / 2 + (θ j - θ k) / 2 by ring] at w ⊢
    --> w : sin ((θ i - θ j) / 2 + (θ j - θ k) / 2) ≠ 0
    --> ⊢ cos ((θ i - θ j) / 2) / sin ((θ i - θ j) / 2) * (cos ((θ i - θ j) / 2 + (θ j - θ k) / 2) / sin ((θ i - θ j) / 2 + (θ j - θ k) / 2)) + cos ((θ j - θ k) / 2) / sin ((θ j - θ k) / 2) * -(cos ((θ i - θ j) / 2) / sin ((θ i - θ j) / 2)) + -(cos ((θ i - θ j) / 2 + (θ j - θ k) / 2) / sin ((θ i - θ j) / 2 + (θ j - θ k) / 2)) * -(cos ((θ j - θ k) / 2) / sin ((θ j - θ k) / 2)) = -1
    generalize (θ i - θ j) / 2 = u at *; generalize (θ j - θ k) / 2 = v at *
    --> u : ℝ;  x : sin u ≠ 0;  v : ℝ;  y : sin v ≠ 0;  w : sin (u + v) ≠ 0
    --> ⊢ cos u / sin u * (cos (u + v) / sin (u + v)) + cos v / sin v * -(cos u / sin u) + -(cos (u + v) / sin (u + v)) * -(cos v / sin v) = -1
    field_simp; rw [sin_add, cos_add]; /-> ⊢ cos u * ((cos u * cos v - sin u * sin v) * sin v + -((sin u * cos v + cos u * sin v) * cos v)) + sin u * (cos u * cos v - sin u * sin v) * cos v = -(sin u * (sin u * cos v + cos u * sin v) * sin v) -/ ring
  have cyc : ∀ f : Fin electrons → Fin electrons → Fin electrons → ℝ, ∑ i, ∑ j, ∑ k, f j k i = ∑ i, ∑ j, ∑ k, f i j k := fun f => by
    --> f : Fin electrons → Fin electrons → Fin electrons → ℝ
    --> ⊢ ∑ i, ∑ j, ∑ k, f j k i = ∑ i, ∑ j, ∑ k, f i j k
    rw [sum_comm]; /-> ⊢ ∑ y, ∑ x, ∑ k, f y k x = ∑ i, ∑ j, ∑ k, f i j k -/ exact sum_congr rfl fun _ _ => sum_comm
  have S := sum_congr (s₁ := univ) rfl fun i _ => sum_congr (s₁ := univ) rfl fun j _ => sum_congr (s₁ := univ) rfl fun k _ => T i j k
  --> S : ∑ i, ∑ j, ∑ k, (ct θ i j * ct θ i k + ct θ j k * ct θ j i + ct θ k i * ct θ k j) = ∑ i, ∑ j, ∑ k, ((((-1 + if i = j then 1 / sn θ i k ^ 2 else 0) + if j = k then 1 / sn θ j i ^ 2 else 0) + if k = i then 1 / sn θ k j ^ 2 else 0) + if i = j then if j = k then 1 else 0 else 0)
  simp only [sum_add_distrib] at S
  rw [← cyc fun i j k => ct θ k i * ct θ k j, cyc fun i j k => ct θ i j * ct θ i k, ← cyc fun i j k => if k = i then 1 / sn θ k j ^ 2 else 0,
    cyc fun i j k => if i = j then 1 / sn θ i k ^ 2 else 0] at S
  --> S : ∑ x, ∑ x_1, ∑ x_2, ct θ x x_1 * ct θ x x_2 + ∑ i, ∑ j, ∑ k, ct θ i j * ct θ i k + ∑ i, ∑ j, ∑ k, ct θ i j * ct θ i k = (((∑ x, ∑ x, ∑ x, -1 + ∑ x, ∑ x_1, ∑ x_2, if x = x_1 then 1 / sn θ x x_2 ^ 2 else 0) + ∑ i, ∑ j, ∑ k, …) + ∑ i, ∑ j, ∑ k, if i = j then 1 / sn θ i k ^ 2 else 0) + ∑ x, ∑ x_1, ∑ x_2, if x = x_1 then if x_1 = x_2 then 1 else 0 else 0
  simp only [← sum_mul_sum, sum_ite_irrel, sum_const_zero, sum_ite_eq, mem_univ, if_true, sum_const, card_univ, Fintype.card_fin, nsmul_eq_mul, mul_zero] at S
  --> S : ∑ x, (∑ i, ct θ x i) * ∑ i, ct θ x i + ∑ x, (∑ i, ct θ x i) * ∑ i, ct θ x i + ∑ x, (∑ i, ct θ x i) * ∑ i, ct θ x i = ↑electrons * (↑electrons * (↑electrons * -1)) + ∑ x, ∑ x_1, 1 / sn θ x x_1 ^ 2 + ∑ x, ∑ x_1, 1 / sn θ x x_1 ^ 2 + ∑ x, ∑ x_1, 1 / sn θ x x_1 ^ 2 + ↑electrons * 1
  simp only [free1, free2, sum_add_distrib, div_pow, ← sum_div, sum_neg_distrib, sq (∑ j, _)]
  --> ⊢ (-∑ x, ∑ j, 1 / sn θ x j ^ 2) / 4 + (∑ i, (∑ j, ct θ i j) * ∑ j, ct θ i j) / 2 ^ 2 = …
  linarith

-- Left out here: 66 repetitive declarations (RP, den, num, …, fx).
end Barta
namespace Cert
open Finset Numerics

lemma flag {p : Prop} [Decidable p] (h : (if p then 1 else 0 : ℕ) = 1) : p := by by_contra n; simp [n] at h

def Near (a b e : ℝ) : Prop := |a - b| ≤ e
lemma Near.sum {ι} {s : Finset ι} {a b e : ι → ℝ} (h : ∀ i ∈ s, Near (a i) (b i) (e i)) :
    Near (∑ i ∈ s, a i) (∑ i ∈ s, b i) (∑ i ∈ s, e i) := by
  unfold Near; rw [← sum_sub_distrib]; exact (abs_sum_le_sum_abs _ _).trans (sum_le_sum h)
lemma abs_mul_le {x y a b : ℝ} (h : |x| ≤ a) (k : |y| ≤ b) : |x * y| ≤ a * b := by
  rw [abs_mul]; exact mul_le_mul h k (abs_nonneg _) ((abs_nonneg _).trans h)
lemma Near.mul {a b e x B} (h : Near a b e) (k : |x| ≤ B) : Near (x * a) (x * b) (B * e) := by
  unfold Near; rw [← mul_sub]; /-> ⊢ |x * (a - b)| ≤ B * e -/ exact abs_mul_le k h
lemma Near.trans {a b b' c e f} (h : Near a b e) (k : Near b' c f) (q : b = b') : Near a c (e + f) :=
  (abs_sub_le a b c).trans (add_le_add h (q ▸ k))
lemma Near.add {a b c d e f} (h : Near a b e) (k : Near c d f) : Near (a + c) (b + d) (e + f) := by
  unfold Near; rw [add_sub_add_comm]; exact (abs_add_le _ _).trans (add_le_add h k)
lemma Near.eq {a b c d e} (h : Near a b e) (k : c - d = a - b) : Near c d e := by unfold Near; /-> ⊢ |c - d| ≤ e -/ rwa [k]
lemma Near.to {a b d e} (h : Near a b e) (k : d = b) : Near a d e := k ▸ h
lemma Near.nn {a b e} (h : Near a b e) : 0 ≤ e := (abs_nonneg _).trans h
lemma abs_lin {ι} {s : Finset ι} {c x w : ι → ℝ} (h : ∀ i ∈ s, |x i| ≤ w i) : |∑ i ∈ s, c i * x i| ≤ ∑ i ∈ s, |c i| * w i :=
  (abs_sum_le_sum_abs _ _).trans (sum_le_sum fun i m => abs_mul_le le_rfl (h i m))
lemma abs_pow_le {x r : ℝ} (h : |x| ≤ r) (k : ℕ) : |x ^ k| ≤ r ^ k := by rw [abs_pow]; gcongr

def mon (m : ℕ) (δ : ℕ → ℝ) (a : ℕ) : ℝ := ∏ v ∈ range 4, δ v ^ ex m a v
def ev (m p : ℕ) (δ c : ℕ → ℝ) : ℝ := ∑ a ∈ range (first m (p + 1)), c a * mon m δ a

section mono
variable (F : Fx) {m p : ℕ} (hm : m < 5) (hp : p ≤ top m)
include F hm hp

lemma mem_iff {a} : a < first m (p + 1) ↔ a < size m ∧ deg m a ≤ p := by
  obtain ⟨_, x, y⟩ := (F.graded m hm).2.2.2.2 p (by omega)
  --> left✝ : first m p ≤ first m (p + 1);  x : first m (p + 1) ≤ size m
  --> y : ∀ a < size m, a < first m (p + 1) ∧ deg m a ≤ p ∨ first m (p + 1) ≤ a ∧ p < deg m a
  have := y a; /-> this : a < size m → a < first m (p + 1) ∧ deg m a ≤ p ∨ first m (p + 1) ≤ a ∧ p < deg m a -/ omega

lemma first_mono {q} (l : q ≤ p) : first m (q + 1) ≤ first m (p + 1) := by
  by_contra n
  --> n : ¬first m (q + 1) ≤ first m (p + 1)  ⊢ False
  have := (mem_iff F hm (l.trans hp)).1 (not_le.1 n)
  --> this : first m (p + 1) < size m ∧ deg m (first m (p + 1)) ≤ q
  exact lt_irrefl _ ((mem_iff F hm hp).2 ⟨this.1, by omega⟩)

lemma by_degree (f : ℕ → ℕ → ℝ) : ∑ a ∈ range (first m (p + 1)), f a (deg m a) =
    ∑ d ∈ range (p + 1), ∑ a ∈ range (first m (d + 1) - first m d), f (first m d + a) d := by
  induction p with
  | zero =>
    --> hp : 0 ≤ top m  ⊢ ∑ a ∈ range (first m (0 + 1)), f a (deg m a) = ∑ d ∈ range (0 + 1), …
    simp only [zero_add, sum_range_one, (F.graded m hm).1, Nat.sub_zero]
    --> ⊢ ∑ x ∈ range (first m 1), f x (deg m x) = ∑ x ∈ range (first m 1), f x 0
    refine sum_congr rfl fun a h => ?_
    --> a : ℕ;  h : a ∈ range (first m 1)  ⊢ f a (deg m a) = f a 0
    rw [Nat.le_zero.1 ((mem_iff F hm hp).1 (mem_range.1 h)).2]
  | succ p ih =>
    --> ih : p ≤ top m → ∑ a ∈ range (first m (p + 1)), f a (deg m a) = ∑ d ∈ range (p + 1), ∑ a ∈ range (first m (d + 1) - first m d), f (first m d + a) d
    --> hp : p + 1 ≤ top m  ⊢ ∑ a ∈ range (first m (p + 1 + 1)), f a (deg m a) = ∑ d ∈ range (p + 1 + 1), …
    have l := first_mono F hm hp (Nat.le_add_right p 1)
    --> l : first m (p + 1) ≤ first m (p + 1 + 1)
    rw [sum_range_succ _ (p + 1), ← ih (by omega)]
    --> ⊢ … = ∑ a ∈ range (first m (p + 1)), f a (deg m a) + ∑ a ∈ range (first m (p + 1 + 1) - first m (p + 1)), f (first m (p + 1) + a) (p + 1)
    conv_lhs => rw [← Nat.add_sub_cancel' l, sum_range_add]
    --> ⊢ ∑ x ∈ range (first m (p + 1)), f x (deg m x) + ∑ x ∈ …, f (first m (p + 1) + x) (deg m (first m (p + 1) + x)) = ∑ a ∈ range (first m (p + 1)), f a (deg m a) + ∑ a ∈ range (first m (p + 1 + 1) - first m (p + 1)), f (first m (p + 1) + a) (p + 1)
    congr 1; refine sum_congr rfl fun a h => ?_
    --> a : ℕ;  h : a ∈ range (first m (p + 1 + 1) - first m (p + 1))
    --> ⊢ f (first m (p + 1) + a) (deg m (first m (p + 1) + a)) = f (first m (p + 1) + a) (p + 1)
    have x := mem_iff F hm hp (a := first m (p + 1) + a)
    --> x : first m (p + 1) + a < first m (p + 1 + 1) ↔ first m (p + 1) + a < size m ∧ deg m (first m (p + 1) + a) ≤ p + 1
    have y := mem_iff F hm (p := p) (by omega) (a := first m (p + 1) + a)
    --> y : first m (p + 1) + a < first m (p + 1) ↔ first m (p + 1) + a < size m ∧ deg m (first m (p + 1) + a) ≤ p
    rw [mem_range] at h; congr 1; /-> h : a < first m (p + 1 + 1) - first m (p + 1)  ⊢ deg m (first m (p + 1) + a) = p + 1 -/ omega

omit hp in
lemma split_spec {k c e} (hk : k < kinds m) (hc : c < size m) (he : e < mcount m k c) :
    let a := mleft (moff m k c + e); let b := mright (moff m k c + e)
    a < size m ∧ b < size m ∧ allowed m k a = 1 ∧ times m a b = c ∧ place m k a b = e ∧ deg m c = deg m a + deg m b ∧
      ∀ δ, mon m δ c = mon m δ a * mon m δ b := by
  obtain ⟨a, b, c, d, e, f⟩ := flag (F.split m hm k hk c hc e he)
  --> hc : c✝ < size m;  he : e✝ < mcount m k c✝;  a : mleft (moff m k c✝ + e✝) < size m
  --> b : mright (moff m k c✝ + e✝) < size m;  c : allowed m k (mleft (moff m k c✝ + e✝)) = 1
  --> d : times m (mleft (moff m k c✝ + e✝)) (mright (moff m k c✝ + e✝)) = c✝
  --> e : place m k (mleft (moff m k c✝ + e✝)) (mright (moff m k c✝ + e✝)) = e✝
  --> f : ∀ v < 4, ex m c✝ v = ex m (mleft (moff m k c✝ + e✝)) v + ex m (mright (moff m k c✝ + e✝)) v
  --> ⊢ let a := mleft (moff m k c✝ + e✝); let b := mright (moff m k c✝ + e✝); a < size m ∧ b < size m ∧ allowed m k a = 1 ∧ times m a b = c✝ ∧ place m k a b = e✝ ∧ deg m c✝ = deg m a + deg m b ∧ ∀ (δ : ℕ → ℝ), mon m δ c✝ = mon m δ a * mon m δ b
  refine ⟨a, b, c, d, e, ?_, fun δ => ?_⟩
  --> ⊢ deg m c✝ = deg m (mleft (moff m k c✝ + e✝)) + deg m (mright (moff m k c✝ + e✝))
  · unfold deg; rw [f 0 (by omega), f 1 (by omega), f 2 (by omega), f 3 (by omega)]; omega
  --> δ : ℕ → ℝ  ⊢ mon m δ c✝ = mon m δ (mleft (moff m k c✝ + e✝)) * mon m δ (mright (moff m k c✝ + e✝))
  · unfold mon; rw [← prod_mul_distrib]; /-> ⊢ ∏ v ∈ range 4, δ v ^ ex m c✝ v = ∏ x ∈ range 4, δ x ^ ex m (mleft (moff m k c✝ + e✝)) x * δ x ^ ex m (mright (moff m k c✝ + e✝)) x -/ exact prod_congr rfl fun v h => by rw [f v (mem_range.1 h), pow_add]

lemma conv_eq {k} (hk : k < kinds m) (δ A B : ℕ → ℝ) (z : ∀ a < first m (p + 1), allowed m k a = 1 ∨ A a = 0) :
    ev m p δ (fun c => ∑ e ∈ range (mcount m k c), A (mleft (moff m k c + e)) * B (mright (moff m k c + e))) =
    ∑ a ∈ range (first m (p + 1)), A a * mon m δ a * ∑ b ∈ range (first m (p + 1)),
      B b * mon m δ b * if deg m a + deg m b ≤ p then 1 else 0 := by
  trans ∑ x ∈ (range (first m (p + 1)) ×ˢ range (first m (p + 1))) with allowed m k x.1 = 1 ∧ deg m x.1 + deg m x.2 ≤ p,
    A x.1 * mon m δ x.1 * (B x.2 * mon m δ x.2)
  --> ⊢ … = ∑ x ∈ range (first m (p + 1)) ×ˢ range (first m (p + 1)) with allowed m k x.1 = 1 ∧ deg m x.1 + deg m x.2 ≤ p, A x.1 * mon m δ x.1 * (B x.2 * mon m δ x.2)
  · simp only [ev, sum_mul]; rw [sum_sigma']
    --> ⊢ ∑ x ∈ (range (first m (p + 1))).sigma fun x => range (mcount m k x), A (mleft (moff m k x.fst + x.snd)) * B (mright (moff m k x.fst + x.snd)) * mon m δ x.fst = …
    have M := fun a => mem_iff F hm hp (a := a)
    --> M : ∀ (a : ℕ), a < first m (p + 1) ↔ a < size m ∧ deg m a ≤ p
    refine sum_nbij' (fun x => (mleft (moff m k x.1 + x.2), mright (moff m k x.1 + x.2)))
      (fun x => ⟨times m x.1 x.2, place m k x.1 x.2⟩) ?_ ?_ ?_ ?_ ?_ <;>
      simp only [mem_sigma, mem_filter, mem_product, mem_range, M]
    --> ⊢ ∀ (a : (_ : ℕ) × ℕ), (a.fst < size m ∧ deg m a.fst ≤ p) ∧ a.snd < mcount m k a.fst → ((mleft (moff m k a.fst + a.snd) < size m ∧ deg m (mleft (moff m k a.fst + a.snd)) ≤ p) ∧ mright (moff m k a.fst + a.snd) < size m ∧ deg m (mright (moff m k a.fst + a.snd)) ≤ p) ∧ allowed m k (mleft (moff m k a.fst + a.snd)) = 1 ∧ deg m (mleft (moff m k a.fst + a.snd)) + deg m (mright (moff m k a.fst + a.snd)) ≤ p
    · rintro ⟨c, e⟩ ⟨h, g⟩; obtain ⟨_, _, _, _, _, _, -⟩ := split_spec F hm hk h.1 g; omega
    --> ⊢ ∀ (a : ℕ × ℕ), ((a.1 < size m ∧ deg m a.1 ≤ p) ∧ a.2 < size m ∧ deg m a.2 ≤ p) ∧ allowed m k a.1 = 1 ∧ deg m a.1 + deg m a.2 ≤ p → (times m a.1 a.2 < size m ∧ deg m (times m a.1 a.2) ≤ p) ∧ place m k a.1 a.2 < mcount m k (times m a.1 a.2)
    · rintro ⟨a, b⟩ ⟨⟨h, g⟩, x, y⟩
      --> a b : ℕ;  h : (a, b).1 < size m ∧ deg m (a, b).1 ≤ p;  g : (a, b).2 < size m ∧ deg m (a, b).2 ≤ p
      --> x : allowed m k (a, b).1 = 1;  y : deg m (a, b).1 + deg m (a, b).2 ≤ p
      --> ⊢ (times m (a, b).1 (a, b).2 < size m ∧ deg m (times m (a, b).1 (a, b).2) ≤ p) ∧ place m k (a, b).1 (a, b).2 < mcount m k (times m (a, b).1 (a, b).2)
      obtain ⟨i, j, u, v⟩ := ((F.joined m hm k hk _ h.1 _ g.1).resolve_left (not_not.2 x)).resolve_left (by omega)
      --> i : times m (a, b).1 (a, b).2 < size m
      --> j : place m k (a, b).1 (a, b).2 < mcount m k (times m (a, b).1 (a, b).2)
      --> u : mleft (moff m k (times m (a, b).1 (a, b).2) + place m k (a, b).1 (a, b).2) = (a, b).1
      --> v : mright (moff m k (times m (a, b).1 (a, b).2) + place m k (a, b).1 (a, b).2) = (a, b).2
      obtain ⟨_, _, _, _, _, d, -⟩ := split_spec F hm hk i j
      --> left✝⁴ : mleft (moff m k (times m (a, b).1 (a, b).2) + place m k (a, b).1 (a, b).2) < size m
      --> left✝³ : mright (moff m k (times m (a, b).1 (a, b).2) + place m k (a, b).1 (a, b).2) < size m
      --> left✝² : allowed m k (mleft (moff m k (times m (a, b).1 (a, b).2) + place m k (a, b).1 (a, b).2)) = 1
      --> left✝¹ : times m (mleft (moff m k (times m (a, b).1 (a, b).2) + place m k (a, b).1 (a, b).2)) (mright (moff m k (times m (a, b).1 (a, b).2) + place m k (a, b).1 (a, b).2)) = times m (a, b).1 (a, b).2
      --> left✝ : place m k (mleft (moff m k (times m (a, b).1 (a, b).2) + place m k (a, b).1 (a, b).2)) (mright (moff m k (times m (a, b).1 (a, b).2) + place m k (a, b).1 (a, b).2)) = place m k (a, b).1 (a, b).2
      --> d : deg m (times m (a, b).1 (a, b).2) = deg m (mleft (moff m k (times m (a, b).1 (a, b).2) + place m k (a, b).1 (a, b).2)) + deg m (mright (moff m k (times m (a, b).1 (a, b).2) + place m k (a, b).1 (a, b).2))
      rw [u, v] at d; /-> d : deg m (times m (a, b).1 (a, b).2) = deg m (a, b).1 + deg m (a, b).2 -/ omega
    --> ⊢ ∀ (a : (_ : ℕ) × ℕ), (a.fst < size m ∧ deg m a.fst ≤ p) ∧ a.snd < mcount m k a.fst → ⟨times m (mleft (moff m k a.fst + a.snd)) (mright (moff m k a.fst + a.snd)), place m k (mleft (moff m k a.fst + a.snd)) (mright (moff m k a.fst + a.snd))⟩ = a
    · rintro ⟨c, e⟩ ⟨h, g⟩; obtain ⟨_, _, _, u, v, _⟩ := split_spec F hm hk h.1 g; rw [u, v]
    --> ⊢ ∀ (a : ℕ × ℕ), ((a.1 < size m ∧ deg m a.1 ≤ p) ∧ a.2 < size m ∧ deg m a.2 ≤ p) ∧ allowed m k a.1 = 1 ∧ deg m a.1 + deg m a.2 ≤ p → (mleft (moff m k (times m a.1 a.2) + place m k a.1 a.2), mright (moff m k (times m a.1 a.2) + place m k a.1 a.2)) = a
    · rintro ⟨a, b⟩ ⟨⟨h, g⟩, x, y⟩
      --> a b : ℕ;  h : (a, b).1 < size m ∧ deg m (a, b).1 ≤ p;  g : (a, b).2 < size m ∧ deg m (a, b).2 ≤ p
      --> x : allowed m k (a, b).1 = 1;  y : deg m (a, b).1 + deg m (a, b).2 ≤ p
      --> ⊢ (mleft (moff m k (times m (a, b).1 (a, b).2) + place m k (a, b).1 (a, b).2), mright (moff m k (times m (a, b).1 (a, b).2) + place m k (a, b).1 (a, b).2)) = (a, b)
      obtain ⟨i, j, u, v⟩ := ((F.joined m hm k hk _ h.1 _ g.1).resolve_left (not_not.2 x)).resolve_left (by omega)
      --> i : times m (a, b).1 (a, b).2 < size m
      --> j : place m k (a, b).1 (a, b).2 < mcount m k (times m (a, b).1 (a, b).2)
      --> u : mleft (moff m k (times m (a, b).1 (a, b).2) + place m k (a, b).1 (a, b).2) = (a, b).1
      --> v : mright (moff m k (times m (a, b).1 (a, b).2) + place m k (a, b).1 (a, b).2) = (a, b).2
      rw [u, v]
    --> ⊢ ∀ (a : (_ : ℕ) × ℕ), (a.fst < size m ∧ deg m a.fst ≤ p) ∧ a.snd < mcount m k a.fst → A (mleft (moff m k a.fst + a.snd)) * B (mright (moff m k a.fst + a.snd)) * mon m δ a.fst = A (mleft (moff m k a.fst + a.snd)) * mon m δ (mleft (moff m k a.fst + a.snd)) * (B (mright (moff m k a.fst + a.snd)) * mon m δ (mright (moff m k a.fst + a.snd)))
    · rintro ⟨c, e⟩ ⟨h, g⟩; rw [(split_spec F hm hk h.1 g).2.2.2.2.2.2]; ring
  --> ⊢ ∑ x ∈ range (first m (p + 1)) ×ˢ range (first m (p + 1)) with allowed m k x.1 = 1 ∧ deg m x.1 + deg m x.2 ≤ p, A x.1 * mon m δ x.1 * (B x.2 * mon m δ x.2) = …
  · rw [sum_filter, sum_product]
    --> ⊢ (∑ x ∈ range (first m (p + 1)), ∑ y ∈ range (first m (p + 1)), if allowed m k (x, y).1 = 1 ∧ deg m (x, y).1 + deg m (x, y).2 ≤ p then A (x, y).1 * mon m δ (x, y).1 * (B (x, y).2 * mon m δ (x, y).2) else 0) = …
    refine sum_congr rfl fun a h => ?_
    --> a : ℕ;  h : a ∈ range (first m (p + 1))
    --> ⊢ (∑ y ∈ range (first m (p + 1)), if allowed m k (a, y).1 = 1 ∧ deg m (a, y).1 + deg m (a, y).2 ≤ p then A (a, y).1 * mon m δ (a, y).1 * (B (a, y).2 * mon m δ (a, y).2) else 0) = …
    rcases z a (mem_range.1 h) with e | e <;> simp [e, mul_sum]

lemma near_product {k} (hk : k < kinds m) {δ A B w NA NB : ℕ → ℝ} {U W eA eB}
    (z : ∀ a < first m (p + 1), allowed m k a = 1 ∨ A a = 0) (hw : ∀ a, |mon m δ a| ≤ w a)
    (hA : Near U (ev m p δ A) eA) (hB : Near W (ev m p δ B) eB)
    (nA : ∀ d ≤ p, NA d = ∑ a ∈ range (first m (d + 1) - first m d), |A (first m d + a)| * w (first m d + a))
    (nB : ∀ d ≤ p, NB d = ∑ a ∈ range (first m (d + 1) - first m d), |B (first m d + a)| * w (first m d + a)) :
    Near (U * W) (ev m p δ fun c => ∑ e ∈ range (mcount m k c), A (mleft (moff m k c + e)) * B (mright (moff m k c + e)))
      (eA * (eB + ∑ d ∈ range (p + 1), NB d) + (∑ d ∈ range (p + 1), NA d) * eB +
        ∑ d ∈ range (p + 1), ∑ e ∈ range (p + 1), if d + e ≤ p then 0 else NA d * NB e) := by
  obtain ⟨H, hH⟩ : ∃ H : (ℕ → ℝ) → ℕ → ℝ, ∀ A d, ∑ a ∈ range (first m (d + 1) - first m d), A (first m d + a) * mon m δ (first m d + a) = H A d :=
    ⟨_, fun _ _ => rfl⟩
  have D : ∀ A g : ℕ → ℝ, ∑ a ∈ range (first m (p + 1)), A a * mon m δ a * g (deg m a) = ∑ d ∈ range (p + 1), H A d * g d := fun A g => by
    --> z : ∀ a < first m (p + 1), allowed m k a = 1 ∨ A✝ a = 0;  hA : Near U (ev m p δ A✝) eA
    --> nA : ∀ d ≤ p, NA d = ∑ a ∈ range (first m (d + 1) - first m d), |A✝ (first m d + a)| * w (first m d + a)
    --> g : ℕ → ℝ
    --> ⊢ ∑ a ∈ range (first m (p + 1)), A a * mon m δ a * g (deg m a) = ∑ d ∈ range (p + 1), H A d * g d
    rw [by_degree F hm hp fun a d => A a * mon m δ a * g d]; /-> ⊢ ∑ d ∈ range (p + 1), ∑ a ∈ range (first m (d + 1) - first m d), A (first m d + a) * mon m δ (first m d + a) * g d = ∑ d ∈ range (p + 1), H A d * g d -/ simp only [← sum_mul, hH]
  have E : ∀ A, ev m p δ A = ∑ d ∈ range (p + 1), H A d := fun A => by simpa [ev] using D A fun _ => 1
  have bA : ∀ d ∈ range (p + 1), |H A d| ≤ NA d := fun d h => by rw [nA d (mem_range_succ_iff.1 h), ← hH]; /-> d : ℕ;  h : d ∈ range (p + 1)  ⊢ |∑ a ∈ range (first m (d + 1) - first m d), A (first m d + a) * mon m δ (first m d + a)| ≤ ∑ a ∈ range (first m (d + 1) - first m d), |A (first m d + a)| * w (first m d + a) -/ exact abs_lin fun _ _ => hw _
  have bB : ∀ d ∈ range (p + 1), |H B d| ≤ NB d := fun d h => by rw [nB d (mem_range_succ_iff.1 h), ← hH]; /-> d : ℕ;  h : d ∈ range (p + 1)  ⊢ |∑ a ∈ range (first m (d + 1) - first m d), B (first m d + a) * mon m δ (first m d + a)| ≤ ∑ a ∈ range (first m (d + 1) - first m d), |B (first m d + a)| * w (first m d + a) -/ exact abs_lin fun _ _ => hw _
  have sA := E A ▸ (abs_sum_le_sum_abs _ _).trans (sum_le_sum bA)
  --> sA : |ev m p δ A| ≤ ∑ i ∈ range (p + 1), NA i
  have sB := E B ▸ (abs_sum_le_sum_abs _ _).trans (sum_le_sum bB)
  --> sB : |ev m p δ B| ≤ ∑ i ∈ range (p + 1), NB i
  refine Near.trans (Near.trans (b := ev m p δ A * W) ?_ (hB.mul sA) rfl) ?_ rfl
  --> ⊢ Near (U * W) (ev m p δ A * W) (eA * (eB + ∑ d ∈ range (p + 1), NB d))
  · unfold Near; rw [← sub_mul]; /-> ⊢ |(U - ev m p δ A) * W| ≤ eA * (eB + ∑ d ∈ range (p + 1), NB d) -/ exact abs_mul_le hA (by have := abs_sub_abs_le_abs_sub W (ev m p δ B); unfold Near at hB; /-> hB : |W - ev m p δ B| ≤ eB;  this : |W| - |ev m p δ B| ≤ |W - ev m p δ B|  ⊢ |W| ≤ eB + ∑ d ∈ range (p + 1), NB d -/ linarith)
  --> ⊢ Near (ev m p δ A * ev m p δ B) … (∑ d ∈ range (p + 1), …)
  rw [conv_eq F hm hp hk δ A B z, D A fun d => ∑ b ∈ range (first m (p + 1)), B b * mon m δ b * if d + deg m b ≤ p then 1 else 0, E, E, sum_mul]
  --> ⊢ Near (∑ i ∈ range (p + 1), H A i * ∑ d ∈ range (p + 1), H B d) (∑ d ∈ range (p + 1), H A d * ∑ b ∈ range (first m (p + 1)), B b * mon m δ b * if d + deg m b ≤ p then 1 else 0) …
  refine Near.sum fun d hd => ?_
  --> d : ℕ;  hd : d ∈ range (p + 1)
  --> ⊢ Near (H A d * ∑ d ∈ range (p + 1), H B d) (H A d * …) (∑ e ∈ range (p + 1), …)
  rw [D B fun e => if d + e ≤ p then 1 else 0, mul_sum, mul_sum]
  --> ⊢ Near (∑ i ∈ range (p + 1), H A d * H B i) (∑ i ∈ range (p + 1), H A d * (H B i * if d + i ≤ p then 1 else 0)) …
  refine Near.sum fun e he => ?_
  --> e : ℕ;  he : e ∈ range (p + 1)
  --> ⊢ Near (H A d * H B e) (H A d * (H B e * if d + e ≤ p then 1 else 0)) (if d + e ≤ p then 0 else NA d * NB e)
  unfold Near; split_ifs
  --> h✝ : d + e ≤ p  ⊢ |H A d * H B e - H A d * (H B e * 1)| ≤ 0
  · simp
  --> h✝ : ¬d + e ≤ p  ⊢ |H A d * H B e - H A d * (H B e * 0)| ≤ NA d * NB e
  · simpa only [mul_zero, sub_zero] using abs_mul_le (bA d hd) (bB e he)

lemma unrank (f : ℕ → ℕ → ℕ → ℕ → ℕ → ℝ) :
    ∑ a ∈ range (min (cap m 0) (p + 1 - 0)), ∑ b ∈ range (min (cap m 1) (p + 1 - a)), ∑ c ∈ range (min (cap m 2) (p + 1 - (a + b))),
      ∑ d ∈ range (min (cap m 3) (p + 1 - (a + b + c))), f a b c d (Numerics.rank m a b c d) =
    ∑ g ∈ range (first m (p + 1)), f (ex m g 0) (ex m g 1) (ex m g 2) (ex m g 3) g := by
  simp only [sum_sigma']
  --> ⊢ ∑ x ∈ (range (min (cap m 0) (p + 1 - 0))).sigma fun a => (range (min (cap m 1) (p + 1 - a))).sigma fun a_1 => (range (min (cap m 2) (p + 1 - (a + a_1)))).sigma fun a_2 => range (min (cap m 3) (p + 1 - (a + a_1 + a_2))), f x.fst x.snd.fst x.snd.snd.fst x.snd.snd.snd (rank m x.fst x.snd.fst x.snd.snd.fst x.snd.snd.snd) = …
  have M := fun a => mem_iff F hm hp (a := a)
  --> M : ∀ (a : ℕ), a < first m (p + 1) ↔ a < size m ∧ deg m a ≤ p
  have U := fun a b c d ha hb hc hd => F.unranked m hm a ha b hb c hc d hd
  --> U : ∀ (a b c d : ℕ), a < cap m 0 → b < cap m 1 → c < cap m 2 → d < cap m 3 → top m < a + b + c + d ∨ rank m a b c d < size m ∧ ex m (rank m a b c d) 0 = a ∧ ex m (rank m a b c d) 1 = b ∧ ex m (rank m a b c d) 2 = c ∧ ex m (rank m a b c d) 3 = d
  refine sum_nbij' (fun x => Numerics.rank m x.1 x.2.1 x.2.2.1 x.2.2.2) (fun g => ⟨ex m g 0, ex m g 1, ex m g 2, ex m g 3⟩) ?_ ?_ ?_ ?_ ?_ <;>
    simp only [mem_sigma, mem_range, M, lt_min_iff, deg, Sigma.forall]
  --> ⊢ ∀ (a a_1 a_2 b : ℕ), (a < cap m 0 ∧ a < p + 1 - 0) ∧ (a_1 < cap m 1 ∧ a_1 < p + 1 - a) ∧ (a_2 < cap m 2 ∧ a_2 < p + 1 - (a + a_1)) ∧ b < cap m 3 ∧ b < p + 1 - (a + a_1 + a_2) → rank m a a_1 a_2 b < size m ∧ ex m (rank m a a_1 a_2 b) 0 + ex m (rank m a a_1 a_2 b) 1 + ex m (rank m a a_1 a_2 b) 2 + ex m (rank m a a_1 a_2 b) 3 ≤ p
  · intro a b c d h; have := U a b c d h.1.1 h.2.1.1 h.2.2.1.1 h.2.2.2.1; omega
  --> ⊢ ∀ (a : ℕ), a < size m ∧ ex m a 0 + ex m a 1 + ex m a 2 + ex m a 3 ≤ p → (ex m a 0 < cap m 0 ∧ ex m a 0 < p + 1 - 0) ∧ (ex m a 1 < cap m 1 ∧ ex m a 1 < p + 1 - ex m a 0) ∧ (ex m a 2 < cap m 2 ∧ ex m a 2 < p + 1 - (ex m a 0 + ex m a 1)) ∧ ex m a 3 < cap m 3 ∧ ex m a 3 < p + 1 - (ex m a 0 + ex m a 1 + ex m a 2)
  · intro g h; have x := (F.ranked m hm g h.1).2.2; have := x 0; have := x 1; have := x 2; have := x 3; omega
  --> ⊢ ∀ (a a_1 a_2 b : ℕ), (a < cap m 0 ∧ a < p + 1 - 0) ∧ (a_1 < cap m 1 ∧ a_1 < p + 1 - a) ∧ (a_2 < cap m 2 ∧ a_2 < p + 1 - (a + a_1)) ∧ b < cap m 3 ∧ b < p + 1 - (a + a_1 + a_2) → ⟨ex m (rank m a a_1 a_2 b) 0, ⟨ex m (rank m a a_1 a_2 b) 1, ⟨ex m (rank m a a_1 a_2 b) 2, ex m (rank m a a_1 a_2 b) 3⟩⟩⟩ = ⟨a, ⟨a_1, ⟨a_2, b⟩⟩⟩
  · intro a b c d h; obtain ⟨_, u, v, w, x⟩ := (U a b c d h.1.1 h.2.1.1 h.2.2.1.1 h.2.2.2.1).resolve_left (by omega); rw [u, v, w, x]
  --> ⊢ ∀ (a : ℕ), a < size m ∧ ex m a 0 + ex m a 1 + ex m a 2 + ex m a 3 ≤ p → rank m (ex m a 0) (ex m a 1) (ex m a 2) (ex m a 3) = a
  · intro g h; /-> g : ℕ;  h : g < size m ∧ ex m g 0 + ex m g 1 + ex m g 2 + ex m g 3 ≤ p  ⊢ rank m (ex m g 0) (ex m g 1) (ex m g 2) (ex m g 3) = g -/ exact (F.ranked m hm g h.1).2.1
  --> ⊢ ∀ (a a_1 a_2 b : ℕ), (a < cap m 0 ∧ a < p + 1 - 0) ∧ (a_1 < cap m 1 ∧ a_1 < p + 1 - a) ∧ (a_2 < cap m 2 ∧ a_2 < p + 1 - (a + a_1)) ∧ b < cap m 3 ∧ b < p + 1 - (a + a_1 + a_2) → f a a_1 a_2 b (rank m a a_1 a_2 b) = f (ex m (rank m a a_1 a_2 b) 0) (ex m (rank m a a_1 a_2 b) 1) (ex m (rank m a a_1 a_2 b) 2) (ex m (rank m a a_1 a_2 b) 3) (rank m a a_1 a_2 b)
  · intro a b c d h; obtain ⟨_, u, v, w, x⟩ := (U a b c d h.1.1 h.2.1.1 h.2.2.1.1 h.2.2.2.1).resolve_left (by omega); rw [u, v, w, x]

def lform (q : ℕ) (δ : ℕ → ℝ) (s : ℕ) : ℝ := ∑ v ∈ range 4, pvar q s v * δ v

lemma expand_eq {q} (hq : q < NP) (qm : pdim q = m) (δ) {a b c} (l : a + b + c ≤ p) :
    ev m p δ (fun g => expand q g a b c) = lform q δ 0 ^ a * lform q δ 1 ^ b * lform q δ 2 ^ c := by
  have M := fun a => mem_iff F hm hp (a := a)
  --> M : ∀ (a : ℕ), a < first m (p + 1) ↔ a < size m ∧ deg m a ≤ p
  have k0 := (F.graded m hm).2.2.2.1
  --> k0 : 0 < kinds m
  have pv := F.pvars q hq; have ed := F.edeg q hq; have er := F.erec q hq
  --> pv : ∀ a < 3, ∀ v < 4, pvar q a v = 0 ∨ v + 1 < size (pdim q) ∧ ∀ w < 4, ex (pdim q) (v + 1) w = ind v w
  --> ed : ∀ g < size (pdim q), ∀ e < ecount q g, tri (efrom (eoff q g + e)) 0 + tri (efrom (eoff q g + e)) 1 + tri (efrom (eoff q g + e)) 2 = deg (pdim q) g
  --> er : ∀ g < size (pdim q), ∀ a < deg (pdim q) g + 1, ∀ b < deg (pdim q) g + 1 - a, expand q g a b (deg (pdim q) g - a - b) = recurs q g a b (deg (pdim q) g - a - b)
  simp only [recurs, qm] at pv ed er
  --> pv : ∀ a < 3, ∀ v < 4, pvar q a v = 0 ∨ v + 1 < size m ∧ ∀ w < 4, ex m (v + 1) w = ind v w
  --> ed : ∀ g < size m, ∀ e < ecount q g, … = deg m g
  --> er : ∀ g < size m, ∀ a < deg m g + 1, ∀ b < deg m g + 1 - a, expand q g a b (deg m g - a - b) = if a ≠ 0 then raised q m 0 g (a - 1) b (deg m g - a - b) else if b ≠ 0 then raised q m 1 g a (b - 1) (deg m g - a - b) else if deg m g - a - b ≠ 0 then raised q m 2 g a b (deg m g - a - b - 1) else 1
  have Z : ∀ g < size m, ∀ a b c, deg m g ≠ a + b + c → expand q g a b c = 0 := fun g hg a b c n =>
    sum_eq_zero fun e h => if_neg (by have := ed g hg e (mem_range.1 h); /-> l : a✝ + b✝ + c✝ ≤ p;  g : ℕ;  hg : g < size m;  n : deg m g ≠ a + b + c;  e : ℕ;  h : e ∈ range (ecount q g);  this : tri (efrom (eoff q g + e)) 0 + tri (efrom (eoff q g + e)) 1 + tri (efrom (eoff q g + e)) 2 = deg m g  ⊢ ¬(tri (efrom (eoff q g + e)) 0 = a ∧ tri (efrom (eoff q g + e)) 1 = b ∧ tri (efrom (eoff q g + e)) 2 = c) -/ omega)
  have L1 : ∀ s < 3, ∀ g, linear q s g ≠ 0 → deg m g = 1 := fun s hs g n => by
    --> s : ℕ;  hs : s < 3;  g : ℕ;  n : linear q s g ≠ 0  ⊢ deg m g = 1
    unfold linear at n; split_ifs at n with h; /-> h : 4 < g ∨ g = 0;  n : 0 ≠ 0 -/ · exact (n rfl).elim
    --> h : ¬(4 < g ∨ g = 0);  n : pvar q s (g - 1) ≠ 0
    have := ((pv s hs (g - 1) (by omega)).resolve_left n).2
    --> this : ∀ w < 4, ex m (g - 1 + 1) w = ind (g - 1) w
    rw [show g - 1 + 1 = g by omega] at this
    --> this : ∀ w < 4, ex m g w = ind (g - 1) w
    rw [deg, this 0 (by omega), this 1 (by omega), this 2 (by omega), this 3 (by omega)]; unfold ind; /-> ⊢ ((((if g - 1 = 0 then 1 else 0) + if g - 1 = 1 then 1 else 0) + if g - 1 = 2 then 1 else 0) + if g - 1 = 3 then 1 else 0) = 1 -/ split_ifs <;> omega
  have step : ∀ s < 3, ∀ a b c a' b' c', a + b + c + 1 = a' + b' + c' → a + b + c < p →
      (∀ g < size m, deg m g = a' + b' + c' → expand q g a' b' c' = raised q m s g a b c) →
      ev m p δ (fun g => expand q g a' b' c') = lform q δ s * ev m p δ (fun g => expand q g a b c) := by
    intro s hs a b c a' b' c' e l h
    --> l✝ : a✝ + b✝ + c✝ ≤ p;  s : ℕ;  hs : s < 3;  a' b' c' : ℕ;  e : a + b + c + 1 = a' + b' + c'
    --> l : a + b + c < p
    --> h : ∀ g < size m, deg m g = a' + b' + c' → expand q g a' b' c' = raised q m s g a b c
    have L : lform q δ s = ∑ g ∈ range (first m (p + 1)), linear q s g * mon m δ g := by
      have : ∀ g, (linear q s g : ℝ) = ∑ v ∈ range 4, if g = v + 1 then (pvar q s v : ℝ) else 0 := fun g => by
        --> g : ℕ  ⊢ linear q s g = ∑ v ∈ range 4, if g = v + 1 then pvar q s v else 0
        rcases g with _ | g; /-> ⊢ linear q s 0 = ∑ v ∈ range 4, if 0 = v + 1 then pvar q s v else 0 -/ · simp [linear]
        --> ⊢ linear q s (g + 1) = ∑ v ∈ range 4, if g + 1 = v + 1 then pvar q s v else 0
        simp [linear]; /-> ⊢ (if 4 ≤ g then 0 else pvar q s g) = if g < 4 then pvar q s g else 0 -/ split_ifs <;> first | rfl | omega
      simp only [this, sum_mul]; rw [sum_comm]
      --> ⊢ lform q δ s = ∑ y ∈ range 4, ∑ x ∈ range (first m (p + 1)), (if x = y + 1 then pvar q s y else 0) * mon m δ x
      refine sum_congr rfl fun v hv => ?_
      --> v : ℕ;  hv : v ∈ range 4
      --> ⊢ pvar q s v * δ v = ∑ x ∈ range (first m (p + 1)), (if x = v + 1 then pvar q s v else 0) * mon m δ x
      by_cases n : pvar q s v = 0; /-> n : pvar q s v = 0 -/ · simp [n]
      --> n : ¬pvar q s v = 0
      rw [mem_range] at hv
      --> hv : v < 4
      obtain ⟨x, y⟩ := (pv s hs v hv).resolve_left n
      --> x : v + 1 < size m;  y : ∀ w < 4, ex m (v + 1) w = ind v w
      have d := L1 s hs (v + 1) (by simpa [linear, hv] using n)
      --> d : deg m (v + 1) = 1
      have : mon m δ (v + 1) = δ v := by
        unfold mon; rw [prod_congr rfl fun w h => by rw [y w (mem_range.1 h)]]; /-> ⊢ ∏ w ∈ range 4, δ w ^ ind v w = δ v -/ simp [ind, hv]
      simp [(M _).2 ⟨x, by omega⟩, this]
    refine Eq.trans ?_ ((conv_eq F hm hp k0 δ (fun g => linear q s g) (fun g => expand q g a b c)
      fun g h => .inl (F.ranked m hm g ((M g).1 h).1).1).trans ?_)
    --> ⊢ … = ev m p δ fun c_1 => ∑ e ∈ range (mcount m 0 c_1), linear q s (mleft (moff m 0 c_1 + e)) * expand q (mright (moff m 0 c_1 + e)) a b c
    · refine sum_congr rfl fun g hg => ?_
      --> g : ℕ;  hg : g ∈ range (first m (p + 1))
      --> ⊢ (fun g => expand q g a' b' c') g * mon m δ g = (fun c_1 => …) g * mon m δ g
      have hg := ((M g).1 (mem_range.1 hg)).1
      --> hg : g < size m
      congr 1; beta_reduce
      --> ⊢ expand q g a' b' c' = ∑ e ∈ range (mcount m 0 g), linear q s (mleft (moff m 0 g + e)) * expand q (mright (moff m 0 g + e)) a b c
      by_cases d : deg m g = a' + b' + c'
      --> d : deg m g = a' + b' + c'
      · rw [h g hg d]; exact sum_congr rfl fun e _ => by
          --> e : ℕ;  x✝ : e ∈ range (mcount m 0 g)
          --> ⊢ (if 4 < mleft (moff m 0 g + e) ∨ linear q s (mleft (moff m 0 g + e)) = 0 then 0 else …) = linear q s (mleft (moff m 0 g + e)) * expand q (mright (moff m 0 g + e)) a b c
          split_ifs with z; swap; /-> z : ¬(4 < mleft (moff m 0 g + e) ∨ linear q s (mleft (moff m 0 g + e)) = 0)  ⊢ linear q s (mleft (moff m 0 g + e)) * expand q (mright (moff m 0 g + e)) a b c = linear q s (mleft (moff m 0 g + e)) * expand q (mright (moff m 0 g + e)) a b c -/ rfl
          --> z : 4 < mleft (moff m 0 g + e) ∨ linear q s (mleft (moff m 0 g + e)) = 0
          --> ⊢ 0 = linear q s (mleft (moff m 0 g + e)) * expand q (mright (moff m 0 g + e)) a b c
          rcases z with z | z; simp [linear, z]; /-> z : linear q s (mleft (moff m 0 g + e)) = 0 -/ simp [z]
      --> d : ¬deg m g = a' + b' + c'
      rw [Z g hg _ _ _ d]; refine (sum_eq_zero fun e he => ?_).symm
      --> e : ℕ;  he : e ∈ range (mcount m 0 g)
      --> ⊢ linear q s (mleft (moff m 0 g + e)) * expand q (mright (moff m 0 g + e)) a b c = 0
      obtain ⟨_, x, _, _, _, y, -⟩ := split_spec F hm k0 hg (mem_range.1 he)
      --> left✝³ : mleft (moff m 0 g + e) < size m;  x : mright (moff m 0 g + e) < size m
      --> left✝² : allowed m 0 (mleft (moff m 0 g + e)) = 1
      --> left✝¹ : times m (mleft (moff m 0 g + e)) (mright (moff m 0 g + e)) = g
      --> left✝ : place m 0 (mleft (moff m 0 g + e)) (mright (moff m 0 g + e)) = e
      --> y : deg m g = deg m (mleft (moff m 0 g + e)) + deg m (mright (moff m 0 g + e))
      by_cases n : linear q s (mleft (moff m 0 g + e)) = 0; /-> n : linear q s (mleft (moff m 0 g + e)) = 0 -/ · simp [n]
      --> n : ¬linear q s (mleft (moff m 0 g + e)) = 0
      rw [Z _ x a b c (by have := L1 s hs _ n; omega), mul_zero]
    --> ⊢ (∑ a_1 ∈ range (first m (p + 1)), linear q s a_1 * mon m δ a_1 * ∑ b_1 ∈ range (first m (p + 1)), expand q b_1 a b c * mon m δ b_1 * if deg m a_1 + deg m b_1 ≤ p then 1 else 0) = …
    · rw [L, sum_mul]; refine sum_congr rfl fun g _ => ?_
      --> g : ℕ;  x✝ : g ∈ range (first m (p + 1))
      --> ⊢ (linear q s g * mon m δ g * ∑ b_1 ∈ range (first m (p + 1)), expand q b_1 a b c * mon m δ b_1 * if deg m g + deg m b_1 ≤ p then 1 else 0) = linear q s g * mon m δ g * ev m p δ fun g => expand q g a b c
      by_cases n : linear q s g = 0; /-> n : linear q s g = 0 -/ · simp [n]
      --> n : ¬linear q s g = 0
      congr 1; refine sum_congr rfl fun g' h => ?_
      --> g' : ℕ;  h : g' ∈ range (first m (p + 1))
      --> ⊢ (expand q g' a b c * mon m δ g' * if deg m g + deg m g' ≤ p then 1 else 0) = (fun g => expand q g a b c) g' * mon m δ g'
      split_ifs with z; /-> z : deg m g + deg m g' ≤ p  ⊢ expand q g' a b c * mon m δ g' * 1 = (fun g => expand q g a b c) g' * mon m δ g' -/ · simp
      --> z : ¬deg m g + deg m g' ≤ p
      --> ⊢ expand q g' a b c * mon m δ g' * 0 = (fun g => expand q g a b c) g' * mon m δ g'
      simp [Z g' ((M _).1 (mem_range.1 h)).1 a b c (by have := L1 s hs _ n; /-> this : deg m g = 1  ⊢ deg m g' ≠ a + b + c -/ omega)]
  have R : ∀ a b c, ∀ g < size m, deg m g = a + b + c → expand q g a b c = if a ≠ 0 then raised q m 0 g (a - 1) b c else
      if b ≠ 0 then raised q m 1 g a (b - 1) c else if c ≠ 0 then raised q m 2 g a b (c - 1) else 1 := fun a b c g hg d => by
    --> l : a✝ + b✝ + c✝ ≤ p;  g : ℕ;  hg : g < size m;  d : deg m g = a + b + c
    --> ⊢ expand q g a b c = if a ≠ 0 then raised q m 0 g (a - 1) b c else if b ≠ 0 then raised q m 1 g a (b - 1) c else if c ≠ 0 then raised q m 2 g a b (c - 1) else 1
    have := er g hg a (by omega) b (by omega); /-> this : expand q g a b (deg m g - a - b) = if a ≠ 0 then raised q m 0 g (a - 1) b (deg m g - a - b) else if b ≠ 0 then raised q m 1 g a (b - 1) (deg m g - a - b) else if deg m g - a - b ≠ 0 then raised q m 2 g a b (deg m g - a - b - 1) else 1 -/ rwa [show deg m g - a - b = c by omega] at this
  induction a with
  --> ih : a + b + c ≤ p → (ev m p δ fun g => expand q g a b c) = lform q δ 0 ^ a * lform q δ 1 ^ b * lform q δ 2 ^ c
  --> l : a + 1 + b + c ≤ p
  --> ⊢ (ev m p δ fun g => expand q g (a + 1) b c) = lform q δ 0 ^ (a + 1) * lform q δ 1 ^ b * lform q δ 2 ^ c
  | succ a ih => rw [step 0 (by omega) a b c (a + 1) b c (by omega) (by omega) (by simpa using R (a + 1) b c), ih (by omega)]; /-> ⊢ lform q δ 0 * (lform q δ 0 ^ a * lform q δ 1 ^ b * lform q δ 2 ^ c) = … -/ ring
  --> l : 0 + b + c ≤ p
  --> ⊢ (ev m p δ fun g => expand q g 0 b c) = lform q δ 0 ^ 0 * lform q δ 1 ^ b * lform q δ 2 ^ c
  | zero => induction b with
    --> ih : 0 + b + c ≤ p → (ev m p δ fun g => expand q g 0 b c) = lform q δ 0 ^ 0 * lform q δ 1 ^ b * lform q δ 2 ^ c
    --> l : 0 + (b + 1) + c ≤ p
    --> ⊢ (ev m p δ fun g => expand q g 0 (b + 1) c) = lform q δ 0 ^ 0 * lform q δ 1 ^ (b + 1) * lform q δ 2 ^ c
    | succ b ih => rw [step 1 (by omega) 0 b c 0 (b + 1) c (by omega) (by omega) (by simpa using R 0 (b + 1) c), ih (by omega)]; /-> ⊢ lform q δ 1 * (lform q δ 0 ^ 0 * lform q δ 1 ^ b * lform q δ 2 ^ c) = … -/ ring
    --> l : 0 + 0 + c ≤ p
    --> ⊢ (ev m p δ fun g => expand q g 0 0 c) = lform q δ 0 ^ 0 * lform q δ 1 ^ 0 * lform q δ 2 ^ c
    | zero => induction c with
      --> ih : 0 + 0 + c ≤ p → (ev m p δ fun g => expand q g 0 0 c) = lform q δ 0 ^ 0 * lform q δ 1 ^ 0 * lform q δ 2 ^ c
      --> l : 0 + 0 + (c + 1) ≤ p
      --> ⊢ (ev m p δ fun g => expand q g 0 0 (c + 1)) = lform q δ 0 ^ 0 * lform q δ 1 ^ 0 * lform q δ 2 ^ (c + 1)
      | succ c ih => rw [step 2 (by omega) 0 0 c 0 0 (c + 1) (by omega) (by omega) (by simpa using R 0 0 (c + 1)), ih (by omega)]; /-> ⊢ lform q δ 2 * (lform q δ 0 ^ 0 * lform q δ 1 ^ 0 * lform q δ 2 ^ c) = … -/ ring
      | zero =>
        --> l : 0 + 0 + 0 ≤ p
        --> ⊢ (ev m p δ fun g => expand q g 0 0 0) = lform q δ 0 ^ 0 * lform q δ 1 ^ 0 * lform q δ 2 ^ 0
        have M0 := fun a => mem_iff F hm (Nat.zero_le _) (a := a)
        --> M0 : ∀ (a : ℕ), a < first m (0 + 1) ↔ a < size m ∧ deg m a ≤ 0
        rw [zero_add, (F.graded m hm).2.1] at M0
        --> M0 : ∀ (a : ℕ), a < 1 ↔ a < size m ∧ deg m a ≤ 0
        obtain ⟨x, y⟩ := (M0 0).1 one_pos
        --> x : 0 < size m;  y : deg m 0 ≤ 0
        rw [ev, sum_eq_single_of_mem 0 (mem_range.2 ((M 0).2 ⟨x, by omega⟩)) fun g h n => ?_]
        --> ⊢ expand q 0 0 0 0 * mon m δ 0 = lform q δ 0 ^ 0 * lform q δ 1 ^ 0 * lform q δ 2 ^ 0
        · rw [R 0 0 0 0 x (by omega)]; simp [deg] at y; /-> y : ((ex m 0 0 = 0 ∧ ex m 0 1 = 0) ∧ ex m 0 2 = 0) ∧ ex m 0 3 = 0  ⊢ (if 0 ≠ 0 then raised q m 0 0 (0 - 1) 0 0 else if 0 ≠ 0 then raised q m 1 0 0 (0 - 1) 0 else if 0 ≠ 0 then raised q m 2 0 0 0 (0 - 1) else 1) * mon m δ 0 = … -/ simp [mon, prod_range_succ, y]
        --> g : ℕ;  h : g ∈ range (first m (p + 1));  n : g ≠ 0  ⊢ expand q g 0 0 0 * mon m δ g = 0
        · have h := ((M g).1 (mem_range.1 h)).1
          --> h : g < size m
          simp [Z g h 0 0 0 (by have := M0 g; /-> this : g < 1 ↔ g < size m ∧ deg m g ≤ 0  ⊢ deg m g ≠ 0 + 0 + 0 -/ omega)]

lemma embed_eq {q} (hq : q < NP) (qm : pdim q = m) (δ) (t : ℕ → ℕ → ℕ → ℝ) :
    ev m p δ (fun g => ∑ e ∈ range (ecount q g), emul (eoff q g + e) *
      t (tri (efrom (eoff q g + e)) 0) (tri (efrom (eoff q g + e)) 1) (tri (efrom (eoff q g + e)) 2)) =
    ∑ c ∈ range (p + 1), ∑ b ∈ range (p + 1 - c), ∑ a ∈ range (p + 1 - c - b), t a b c * (lform q δ 0 ^ a * lform q δ 1 ^ b * lform q δ 2 ^ c) := by
  simp only [sum_sigma']
  --> ⊢ … = ∑ x ∈ (range (p + 1)).sigma fun a => (range (p + 1 - a)).sigma fun a_1 => range (p + 1 - a - a_1), t x.snd.snd x.snd.fst x.fst * (lform q δ 0 ^ x.snd.snd * lform q δ 1 ^ x.snd.fst * lform q δ 2 ^ x.fst)
  rw [sum_congr rfl fun x h => by rw [← expand_eq F hm hp hq qm δ (by simp only [mem_sigma, mem_range] at h; /-> x : (_ : ℕ) × (_ : ℕ) × ℕ;  h : x.fst < p + 1 ∧ x.snd.fst < p + 1 - x.fst ∧ x.snd.snd < p + 1 - x.fst - x.snd.fst  ⊢ x.snd.snd + x.snd.fst + x.fst ≤ p -/ omega)]]
  --> ⊢ … = ∑ x ∈ …, t x.snd.snd x.snd.fst x.fst * ev m p δ fun g => expand q g x.snd.snd x.snd.fst x.fst
  simp only [ev, mul_sum]; rw [sum_comm]
  --> ⊢ ∑ x ∈ range (first m (p + 1)), (∑ e ∈ range (ecount q x), emul (eoff q x + e) * t (tri (efrom (eoff q x + e)) 0) (tri (efrom (eoff q x + e)) 1) (tri (efrom (eoff q x + e)) 2)) * mon m δ x = ∑ y ∈ range (first m (p + 1)), ∑ x ∈ …, t x.snd.snd x.snd.fst x.fst * (expand q y x.snd.snd x.snd.fst x.fst * mon m δ y)
  refine sum_congr rfl fun g hg => ?_
  --> g : ℕ;  hg : g ∈ range (first m (p + 1))
  --> ⊢ (∑ e ∈ range (ecount q g), emul (eoff q g + e) * t (tri (efrom (eoff q g + e)) 0) (tri (efrom (eoff q g + e)) 1) (tri (efrom (eoff q g + e)) 2)) * mon m δ g = ∑ x ∈ …, t x.snd.snd x.snd.fst x.fst * (expand q g x.snd.snd x.snd.fst x.fst * mon m δ g)
  have hg := (mem_iff F hm hp).1 (mem_range.1 hg)
  --> hg : g < size m ∧ deg m g ≤ p
  simp only [expand, Nat.cast_sum, sum_mul, mul_sum]; rw [sum_comm]
  --> ⊢ ∑ i ∈ range (ecount q g), emul (eoff q g + i) * t (tri (efrom (eoff q g + i)) 0) (tri (efrom (eoff q g + i)) 1) (tri (efrom (eoff q g + i)) 2) * mon m δ g = ∑ y ∈ range (ecount q g), ∑ x ∈ …, t x.snd.snd x.snd.fst x.fst * ((if tri (efrom (eoff q g + y)) 0 = x.snd.snd ∧ tri (efrom (eoff q g + y)) 1 = x.snd.fst ∧ tri (efrom (eoff q g + y)) 2 = x.fst then emul (eoff q g + y) else 0) * mon m δ g)
  refine sum_congr rfl fun e he => ?_
  --> e : ℕ;  he : e ∈ range (ecount q g)
  --> ⊢ emul (eoff q g + e) * t (tri (efrom (eoff q g + e)) 0) (tri (efrom (eoff q g + e)) 1) (tri (efrom (eoff q g + e)) 2) * mon m δ g = ∑ x ∈ …, t x.snd.snd x.snd.fst x.fst * ((if tri (efrom (eoff q g + e)) 0 = x.snd.snd ∧ tri (efrom (eoff q g + e)) 1 = x.snd.fst ∧ tri (efrom (eoff q g + e)) 2 = x.fst then emul (eoff q g + e) else 0) * mon m δ g)
  have d := F.edeg q hq g (qm ▸ hg.1) e (mem_range.1 he)
  --> d : tri (efrom (eoff q g + e)) 0 + tri (efrom (eoff q g + e)) 1 + tri (efrom (eoff q g + e)) 2 = deg (pdim q) g
  rw [qm] at d
  --> d : tri (efrom (eoff q g + e)) 0 + tri (efrom (eoff q g + e)) 1 + tri (efrom (eoff q g + e)) 2 = deg m g
  rw [sum_eq_single_of_mem ⟨tri (efrom (eoff q g + e)) 2, tri (efrom (eoff q g + e)) 1, tri (efrom (eoff q g + e)) 0⟩
    (by simp only [mem_sigma, mem_range]; /-> ⊢ tri (efrom (eoff q g + e)) 2 < p + 1 ∧ tri (efrom (eoff q g + e)) 1 < p + 1 - tri (efrom (eoff q g + e)) 2 ∧ tri (efrom (eoff q g + e)) 0 < p + 1 - tri (efrom (eoff q g + e)) 2 - tri (efrom (eoff q g + e)) 1 -/ omega)]
  · simp; /-> ⊢ … = t (tri (efrom (eoff q g + e)) 0) (tri (efrom (eoff q g + e)) 1) (tri (efrom (eoff q g + e)) 2) * (emul (eoff q g + e) * mon m δ g) -/ ring
  --> ⊢ ∀ b ∈ …, b ≠ ⟨tri (efrom (eoff q g + e)) 2, ⟨tri (efrom (eoff q g + e)) 1, tri (efrom (eoff q g + e)) 0⟩⟩ → t b.snd.snd b.snd.fst b.fst * ((if tri (efrom (eoff q g + e)) 0 = b.snd.snd ∧ tri (efrom (eoff q g + e)) 1 = b.snd.fst ∧ tri (efrom (eoff q g + e)) 2 = b.fst then emul (eoff q g + e) else 0) * mon m δ g) = 0
  · rintro ⟨c, b, a⟩ _ n; rw [if_neg]; /-> c b a : ℕ;  a✝ : ⟨c, ⟨b, a⟩⟩ ∈ (range (p + 1)).sigma fun a => (range (p + 1 - a)).sigma fun a_1 => range (p + 1 - a - a_1);  n : ⟨c, ⟨b, a⟩⟩ ≠ ⟨tri (efrom (eoff q g + e)) 2, ⟨tri (efrom (eoff q g + e)) 1, tri (efrom (eoff q g + e)) 0⟩⟩  ⊢ t ⟨c, ⟨b, a⟩⟩.snd.snd ⟨c, ⟨b, a⟩⟩.snd.fst ⟨c, ⟨b, a⟩⟩.fst * (0 * mon m δ g) = 0 -/ · simp
    --> c b a : ℕ
    --> a✝ : ⟨c, ⟨b, a⟩⟩ ∈ (range (p + 1)).sigma fun a => (range (p + 1 - a)).sigma fun a_1 => range (p + 1 - a - a_1)
    --> n : ⟨c, ⟨b, a⟩⟩ ≠ ⟨tri (efrom (eoff q g + e)) 2, ⟨tri (efrom (eoff q g + e)) 1, tri (efrom (eoff q g + e)) 0⟩⟩
    --> ⊢ ¬(tri (efrom (eoff q g + e)) 0 = ⟨c, ⟨b, a⟩⟩.snd.snd ∧ tri (efrom (eoff q g + e)) 1 = ⟨c, ⟨b, a⟩⟩.snd.fst ∧ tri (efrom (eoff q g + e)) 2 = ⟨c, ⟨b, a⟩⟩.fst)
    rintro ⟨x, y, z⟩; /-> x : tri (efrom (eoff q g + e)) 0 = ⟨c, ⟨b, a⟩⟩.snd.snd;  y : tri (efrom (eoff q g + e)) 1 = ⟨c, ⟨b, a⟩⟩.snd.fst;  z : tri (efrom (eoff q g + e)) 2 = ⟨c, ⟨b, a⟩⟩.fst  ⊢ False -/ exact n (by rw [x, y, z])
end mono

lemma near_tensor {n n0 : ℕ} {n1 : ℕ → ℕ} {n2 : ℕ → ℕ → ℕ} (w : ℕ → ℕ → ℕ → ℝ) (X : ℕ → ℕ → ℝ) (C T : ℕ → ℕ → ℕ → ℝ)
    (l r : ℕ → ℝ) (M : ℕ → ℕ) (hl : ∀ a < 3, |l a| ≤ r a) (m0 : n0 = M 0) (bd : ∀ i < n0, ∀ j < n1 i, j < M 1 ∧ n2 i j ≤ M 2)
    (h : ∀ a < 3, ∀ i < M a, ∀ k ≤ n, Near (X a i) (∑ c ∈ range k, C a i c * l a ^ c) (T a i k))
    (T1 T2 : ℕ → ℕ → ℕ → ℝ) (h1 : ∀ i < n0, ∀ j < n1 i, ∀ c < n, T1 i j c = ∑ k ∈ range (n2 i j), w i j k * C 2 k c)
    (h2 : ∀ i < n0, ∀ b c, b + c < n → T2 i b c = ∑ j ∈ range (n1 i), T1 i j c * C 1 j b) :
    Near (∑ i ∈ range n0, X 0 i * ∑ j ∈ range (n1 i), X 1 j * ∑ k ∈ range (n2 i j), w i j k * X 2 k)
      (∑ c ∈ range n, l 2 ^ c * ∑ b ∈ range (n - c), l 1 ^ b * ∑ a ∈ range (n - c - b), l 0 ^ a * ∑ i ∈ range n0, T2 i b c * C 0 i a)
      (∑ i ∈ range n0, T 0 i 0 * (∑ j ∈ range (n1 i), T 1 j 0 * ∑ k ∈ range (n2 i j), |w i j k| * T 2 k n +
          ∑ c ∈ range n, r 2 ^ c * ∑ j ∈ range (n1 i), |T1 i j c| * T 1 j (n - c)) +
        ∑ c ∈ range n, r 2 ^ c * ∑ b ∈ range (n - c), r 1 ^ b * ∑ i ∈ range n0, |T2 i b c| * T 0 i (n - c - b)) := by
  have step : ∀ a < 3, ∀ K ≤ M a, ∀ k ≤ n, ∀ w t : ℕ → ℝ, (∀ c < k, t c = ∑ i ∈ range K, w i * C a i c) →
      Near (∑ i ∈ range K, w i * X a i) (∑ c ∈ range k, l a ^ c * t c) (∑ i ∈ range K, |w i| * T a i k) := by
    intro a ha K hK k hk w t e
    --> h1 : ∀ i < n0, ∀ j < n1 i, ∀ c < n, T1 i j c = ∑ k ∈ range (n2 i j), w✝ i j k * C 2 k c;  a : ℕ
    --> ha : a < 3;  K : ℕ;  hK : K ≤ M a;  k : ℕ;  hk : k ≤ n;  w t : ℕ → ℝ
    --> e : ∀ c < k, t c = ∑ i ∈ range K, w i * C a i c
    refine (Near.sum fun i hi => (h a ha i ((mem_range.1 hi).trans_le hK) k hk).mul le_rfl).to ?_
    --> ⊢ ∑ c ∈ range k, l a ^ c * t c = ∑ i ∈ range K, w i * ∑ c ∈ range k, C a i c * l a ^ c
    simp only [mul_sum]; rw [sum_comm]
    --> ⊢ ∑ c ∈ range k, l a ^ c * t c = ∑ y ∈ range k, ∑ x ∈ range K, w x * (C a x y * l a ^ y)
    exact sum_congr rfl fun c hc => by rw [e c (mem_range.1 hc), mul_sum]; /-> c : ℕ;  hc : c ∈ range k  ⊢ ∑ i ∈ range K, l a ^ c * (w i * C a i c) = ∑ x ∈ range K, w x * (C a x c * l a ^ c) -/ exact sum_congr rfl fun _ _ => by ring
  have b : ∀ a < 3, ∀ i < M a, |X a i| ≤ T a i 0 := fun a ha i hi => by simpa [Near] using h a ha i hi 0 (by omega)
  have sw : ∀ (s t : Finset ℕ) (x y : ℕ → ℝ) (z : ℕ → ℕ → ℝ), ∑ i ∈ s, x i * ∑ c ∈ t, y c * z i c = ∑ c ∈ t, y c * ∑ i ∈ s, z i c * x i := by
    intro s t x y z; simp only [mul_sum]; rw [sum_comm]; /-> s t : Finset ℕ;  x y : ℕ → ℝ;  z : ℕ → ℕ → ℝ  ⊢ ∑ y_1 ∈ t, ∑ x_1 ∈ s, x x_1 * (y y_1 * z x_1 y_1) = ∑ x_1 ∈ t, ∑ i ∈ s, y x_1 * (z i x_1 * x i) -/ exact sum_congr rfl fun _ _ => sum_congr rfl fun _ _ => by ring
  refine Near.trans (b := ∑ i ∈ range n0, X 0 i * ∑ c ∈ range n, l 2 ^ c * ∑ b ∈ range (n - c), l 1 ^ b * T2 i b c)
    (Near.sum fun i hi => Near.mul ?_ (b 0 (by omega) i (m0 ▸ mem_range.1 hi)))
    (Near.sum fun c _ => Near.mul (Near.sum fun b _ => Near.mul (step 0 (by omega) n0 m0.le (n - c - b) (by omega) (fun i => T2 i b c) _ fun _ _ => rfl)
      (abs_pow_le (hl 1 (by omega)) b)) (abs_pow_le (hl 2 (by omega)) c)) ?_
  --> i : ℕ;  hi : i ∈ range n0
  --> ⊢ Near (∑ j ∈ range (n1 i), …) (∑ c ∈ range n, l 2 ^ c * ∑ b ∈ range (n - c), l 1 ^ b * T2 i b c) …
  · rw [mem_range] at hi
    --> hi : i < n0
    have B := fun j hj => bd i hi j (mem_range.1 hj)
    --> B : ∀ j ∈ range (n1 i), j < M 1 ∧ n2 i j ≤ M 2
    exact Near.trans (Near.sum fun j hj => (step 2 (by omega) _ (B j hj).2 n le_rfl (w i j) (T1 i j) (h1 i hi j (mem_range.1 hj))).mul (b 1 (by omega) j (B j hj).1))
      (Near.sum fun c hc => (step 1 (by omega) (n1 i) (by have := bd i hi (M 1); omega) (n - c) (by omega) (fun j => T1 i j c) (fun b => T2 i b c)
        fun b hb => h2 i hi b c (by omega)).mul (abs_pow_le (hl 2 (by omega)) c)) (sw ..)
  --> ⊢ ∑ i ∈ range n0, X 0 i * ∑ c ∈ range n, l 2 ^ c * ∑ b ∈ range (n - c), l 1 ^ b * T2 i b c = ∑ i ∈ range n, l 2 ^ i * ∑ i_1 ∈ range (n - i), l 1 ^ i_1 * ∑ i_2 ∈ range n0, T2 i_2 i_1 i * X 0 i_2
  · rw [sw]; refine sum_congr rfl fun c _ => ?_
    --> c : ℕ;  x✝ : c ∈ range n
    --> ⊢ l 2 ^ c * ∑ i ∈ range n0, (∑ b ∈ range (n - c), l 1 ^ b * T2 i b c) * X 0 i = l 2 ^ c * ∑ i ∈ range (n - c), l 1 ^ i * ∑ i_1 ∈ range n0, T2 i_1 i c * X 0 i_1
    rw [← sw]; /-> ⊢ … = l 2 ^ c * ∑ i ∈ range n0, X 0 i * ∑ c_1 ∈ range (n - c), l 1 ^ c_1 * T2 i c_1 c -/ simp only [mul_comm]

lemma square_eq (n M s : ℕ) (a b : ℕ → ℝ) (t : ℝ) (h : 2 * n + s ≤ M + 1) :
    ∑ k ∈ range M, (∑ i ∈ range n, ∑ j ∈ range n, if i + j + s = k then a i * b j else 0) * t ^ k =
      t ^ s * ((∑ i ∈ range n, a i * t ^ i) * ∑ j ∈ range n, b j * t ^ j) := by
  rw [sum_mul_sum]; simp only [sum_mul, mul_sum]; rw [sum_comm]
  --> ⊢ ∑ y ∈ range n, ∑ x ∈ range M, ∑ i ∈ range n, (if y + i + s = x then a y * b i else 0) * t ^ x = ∑ x ∈ range n, ∑ i ∈ range n, t ^ s * (a x * t ^ x * (b i * t ^ i))
  refine sum_congr rfl fun i hi => ?_
  --> i : ℕ;  hi : i ∈ range n
  --> ⊢ ∑ x ∈ range M, ∑ i_1 ∈ range n, (if i + i_1 + s = x then a i * b i_1 else 0) * t ^ x = ∑ i_1 ∈ range n, t ^ s * (a i * t ^ i * (b i_1 * t ^ i_1))
  rw [sum_comm]; refine sum_congr rfl fun j hj => ?_
  --> j : ℕ;  hj : j ∈ range n
  --> ⊢ ∑ x ∈ range M, (if i + j + s = x then a i * b j else 0) * t ^ x = t ^ s * (a i * t ^ i * (b j * t ^ j))
  have : i + j + s < M := by rw [mem_range] at hi hj; /-> hi : i < n;  hj : j < n -/ omega
  simp [this]; /-> ⊢ a i * b j * t ^ (i + j + s) = t ^ s * (a i * t ^ i * (b j * t ^ j)) -/ ring

lemma kernel_spec (F : Fx) {k} (hk : k < NK) {t : ℝ} (ht : |t| ≤ 1) : ∃ K : ℕ → ℝ, (∀ j, 0 ≤ K j) ∧
    ∀ e < kpowers k, Near (∑ j ∈ range (kcount k), K j * kvec k j e) (t ^ e) 0.00000001 := by
  refine ⟨fun j => ∑ n ∈ range (2 * khalf k + 2), kpoly k j n * t ^ n, fun j => ?_, fun e he => ?_⟩
  --> j : ℕ  ⊢ 0 ≤ (fun j => ∑ n ∈ range (2 * khalf k + 2), kpoly k j n * t ^ n) j
  · simp only [kpoly, add_mul, sub_mul, sum_add_distrib, sum_sub_distrib, ksquare]
    rw [square_eq _ _ 0 _ _ t (by omega), square_eq _ _ 0 _ _ t (by omega), square_eq _ _ 2 _ _ t (by omega)]
    --> ⊢ 0 ≤ t ^ 0 * ((∑ i ∈ range (khalf k), kroot k j 0 i * t ^ i) * ∑ j_1 ∈ range (khalf k), kroot k j 0 j_1 * t ^ j_1) + t ^ 0 * ((∑ i ∈ range (khalf k), kroot k j 1 i * t ^ i) * ∑ j_1 ∈ range (khalf k), kroot k j 1 j_1 * t ^ j_1) - t ^ 2 * ((∑ i ∈ range (khalf k), kroot k j 1 i * t ^ i) * ∑ j_1 ∈ range (khalf k), kroot k j 1 j_1 * t ^ j_1)
    have : t ^ 2 ≤ 1 := (sq_le_one_iff_abs_le_one t).2 ht
    nlinarith [mul_self_nonneg (∑ i ∈ range (khalf k), kroot k j 0 i * t ^ i), mul_self_nonneg (∑ i ∈ range (khalf k), kroot k j 1 i * t ^ i)]
  --> e : ℕ;  he : e < kpowers k
  --> ⊢ Near (∑ j ∈ range (kcount k), (fun j => ∑ n ∈ range (2 * khalf k + 2), kpoly k j n * t ^ n) j * kvec k j e) (t ^ e) 1e-8
  · obtain ⟨a, b⟩ := F.kernels k hk
    --> a : kpowers k ≤ 2 * khalf k + 2
    --> b : ∀ e < kpowers k, ∑ n ∈ range (2 * khalf k + 2), |∑ j ∈ range (kcount k), kpoly k j n * kvec k j e - ↑(ind n e)| ≤ 1e-8
    have := abs_lin (s := range (2 * khalf k + 2)) (c := fun n => ∑ j ∈ range (kcount k), kpoly k j n * kvec k j e - ind n e) fun n _ => abs_pow_le ht n
    --> this : |∑ i ∈ range (2 * khalf k + 2), (∑ j ∈ range (kcount k), kpoly k j i * kvec k j e - ↑(ind i e)) * t ^ i| ≤ ∑ i ∈ range (2 * khalf k + 2), |∑ j ∈ range (kcount k), kpoly k j i * kvec k j e - ↑(ind i e)| * 1 ^ i
    simp only [one_pow, mul_one] at this
    --> this : … ≤ ∑ x ∈ range (2 * khalf k + 2), |∑ j ∈ range (kcount k), kpoly k j x * kvec k j e - ↑(ind x e)|
    refine le_trans (le_of_eq ?_) (this.trans (b e he))
    --> ⊢ |∑ j ∈ range (kcount k), … - t ^ e| = |∑ i ∈ range (2 * khalf k + 2), (∑ j ∈ range (kcount k), kpoly k j i * kvec k j e - ↑(ind i e)) * t ^ i|
    simp only [sub_mul, sum_sub_distrib, sum_mul]; congr 2
    --> ⊢ ∑ x ∈ range (kcount k), ∑ i ∈ range (2 * khalf k + 2), kpoly k x i * t ^ i * kvec k x e = ∑ x ∈ range (2 * khalf k + 2), ∑ i ∈ range (kcount k), kpoly k i x * kvec k i e * t ^ x
    · rw [sum_comm]; /-> ⊢ ∑ y ∈ range (2 * khalf k + 2), ∑ x ∈ range (kcount k), kpoly k x y * t ^ y * kvec k x e = … -/ exact sum_congr rfl fun _ _ => sum_congr rfl fun _ _ => by ring
    --> ⊢ t ^ e = ∑ x ∈ range (2 * khalf k + 2), ↑(ind x e) * t ^ x
    · simp [ind, he.trans_le a]

lemma positive (F : Fx) {m p P : ℕ} (hm : m < 5) (hP : P ≤ top m) (hp : p ≤ P) {t C : ℕ → ℝ} (ht : ∀ v < 4, |t v| ≤ 1) {K : ℕ → ℕ} {err : ℝ} (e0 : 0 ≤ err)
    (hK : ∀ v < 4, K v < NK ∧ min (cap m v) (p + 1 - 0) ≤ kpowers (K v) ∧ ∀ j < kcount (K v), kvec (K v) j 0 = 1)
    (h : ∀ j3 < kcount (K 3), ∀ j2 < kcount (K 2), ∀ j1 < kcount (K 1), ∀ j0 < kcount (K 0),
      1.001 * (err + ∑ a ∈ range (first m (P + 1)), |C a| * if a < first m (p + 1) then 0.0000001 else 1) ≤
      ∑ g ∈ range (first m (p + 1)), kvec (K 0) j0 (ex m g 0) * (kvec (K 1) j1 (ex m g 1) * (kvec (K 2) j2 (ex m g 2) * (kvec (K 3) j3 (ex m g 3) * C g)))) :
    err ≤ ev m P t C := by
  choose! W W0 W1 using fun v hv => kernel_spec F (hK v hv).1 (ht v hv)
  --> W : ℕ → ℕ → ℝ;  W0 : ∀ v < 4, ∀ (j : ℕ), 0 ≤ W v j
  --> W1 : ∀ v < 4, ∀ e < kpowers (K v), Near (∑ j ∈ range (kcount (K v)), W v j * kvec (K v) j e) (t v ^ e) 1e-8
  obtain ⟨μ, hμ⟩ : ∃ μ : ℕ → ℕ → ℝ, ∀ v e, ∑ j ∈ range (kcount (K v)), W v j * kvec (K v) j e = μ v e := ⟨_, fun _ _ => rfl⟩
  simp only [hμ] at W1
  --> W1 : ∀ v < 4, ∀ e < kpowers (K v), Near (μ v e) (t v ^ e) 1e-8
  have comb : ∀ v < 4, ∀ (s : ℝ) (c : ℕ → ℝ), (∀ j < kcount (K v), s ≤ ∑ g ∈ range (first m (p + 1)), kvec (K v) j (ex m g v) * c g) →
      s * μ v 0 ≤ ∑ g ∈ range (first m (p + 1)), c g * μ v (ex m g v) := fun v hv s c h => by
    --> v : ℕ;  hv : v < 4;  s : ℝ;  c : ℕ → ℝ
    --> h : ∀ j < kcount (K v), s ≤ ∑ g ∈ range (first m (p + 1)), kvec (K v) j (ex m g v) * c g
    --> ⊢ s * μ v 0 ≤ ∑ g ∈ range (first m (p + 1)), c g * μ v (ex m g v)
    simp only [← hμ, mul_sum]; rw [sum_comm]
    --> ⊢ ∑ i ∈ range (kcount (K v)), s * (W v i * kvec (K v) i 0) ≤ ∑ y ∈ range (kcount (K v)), ∑ x ∈ range (first m (p + 1)), c x * (W v y * kvec (K v) y (ex m x v))
    refine sum_le_sum fun j hj => ?_
    --> j : ℕ;  hj : j ∈ range (kcount (K v))
    --> ⊢ s * (W v j * kvec (K v) j 0) ≤ ∑ x ∈ range (first m (p + 1)), c x * (W v j * kvec (K v) j (ex m x v))
    rw [(hK v hv).2.2 j (mem_range.1 hj), mul_one]
    --> ⊢ s * W v j ≤ ∑ x ∈ range (first m (p + 1)), c x * (W v j * kvec (K v) j (ex m x v))
    refine (mul_le_mul_of_nonneg_right (h j (mem_range.1 hj)) (W0 v hv j)).trans_eq ?_
    --> ⊢ (∑ g ∈ range (first m (p + 1)), kvec (K v) j (ex m g v) * c g) * W v j = …
    rw [sum_mul]; /-> ⊢ ∑ i ∈ range (first m (p + 1)), kvec (K v) j (ex m i v) * c i * W v j = … -/ exact sum_congr rfl fun _ _ => by ring
  set S := ∑ a ∈ range (first m (P + 1)), |C a| * if a < first m (p + 1) then (0.0000001 : ℝ) else 1
  have S0 : 0 ≤ S := sum_nonneg fun _ _ => by positivity
  have h1 := fun j3 a j2 b j1 c => comb 0 (by omega) _ _ (h j3 a j2 b j1 c)
  --> h1 : ∀ j3 < kcount (K 3), ∀ j2 < kcount (K 2), ∀ j1 < kcount (K 1), 1.001 * (err + S) * μ 0 0 ≤ ∑ g ∈ range (first m (p + 1)), kvec (K 1) j1 (ex m g 1) * (kvec (K 2) j2 (ex m g 2) * (kvec (K 3) j3 (ex m g 3) * C g)) * μ 0 (ex m g 0)
  simp only [mul_assoc] at h1
  --> h1 : ∀ j3 < kcount (K 3), ∀ j2 < kcount (K 2), ∀ j1 < kcount (K 1), 1.001 * ((err + S) * μ 0 0) ≤ ∑ x ∈ range (first m (p + 1)), kvec (K 1) j1 (ex m x 1) * (kvec (K 2) j2 (ex m x 2) * (kvec (K 3) j3 (ex m x 3) * (C x * μ 0 (ex m x 0))))
  have h2 := fun j3 a j2 b => comb 1 (by omega) _ _ (h1 j3 a j2 b)
  --> h2 : ∀ j3 < kcount (K 3), ∀ j2 < kcount (K 2), 1.001 * ((err + S) * μ 0 0) * μ 1 0 ≤ ∑ g ∈ range (first m (p + 1)), kvec (K 2) j2 (ex m g 2) * (kvec (K 3) j3 (ex m g 3) * (C g * μ 0 (ex m g 0))) * μ 1 (ex m g 1)
  simp only [mul_assoc] at h2
  --> h2 : ∀ j3 < kcount (K 3), ∀ j2 < kcount (K 2), 1.001 * ((err + S) * (μ 0 0 * μ 1 0)) ≤ ∑ x ∈ range (first m (p + 1)), kvec (K 2) j2 (ex m x 2) * (kvec (K 3) j3 (ex m x 3) * (C x * (μ 0 (ex m x 0) * μ 1 (ex m x 1))))
  have h3 := fun j3 a => comb 2 (by omega) _ _ (h2 j3 a)
  --> h3 : ∀ j3 < kcount (K 3), 1.001 * ((err + S) * (μ 0 0 * μ 1 0)) * μ 2 0 ≤ ∑ g ∈ range (first m (p + 1)), kvec (K 3) j3 (ex m g 3) * (C g * (μ 0 (ex m g 0) * μ 1 (ex m g 1))) * μ 2 (ex m g 2)
  simp only [mul_assoc] at h3
  --> h3 : ∀ j3 < kcount (K 3), 1.001 * ((err + S) * (μ 0 0 * (μ 1 0 * μ 2 0))) ≤ ∑ x ∈ range (first m (p + 1)), kvec (K 3) j3 (ex m x 3) * (C x * (μ 0 (ex m x 0) * (μ 1 (ex m x 1) * μ 2 (ex m x 2))))
  have h4 := comb 3 (by omega) _ _ h3
  --> h4 : 1.001 * ((err + S) * (μ 0 0 * (μ 1 0 * μ 2 0))) * μ 3 0 ≤ ∑ g ∈ range (first m (p + 1)), C g * (μ 0 (ex m g 0) * (μ 1 (ex m g 1) * μ 2 (ex m g 2))) * μ 3 (ex m g 3)
  have mul : ∀ {a b c d e : ℝ}, Near a b e ∧ |b| ≤ 1 → Near c d 0.00000001 ∧ |d| ≤ 1 → Near (a * c) (b * d) (1.1 * e + 1 * 0.00000001) ∧ |b * d| ≤ 1 := by
    rintro a b c d e ⟨x, y⟩ ⟨z, w⟩
    --> a b c d e : ℝ;  x : Near a b e;  y : |b| ≤ 1;  z : Near c d 1e-8;  w : |d| ≤ 1
    refine ⟨((x.mul (x := c) ?_).trans (z.mul y) (mul_comm _ _)).eq (by ring), by simpa using abs_mul_le y w⟩
    --> ⊢ |c| ≤ 1.1
    have := abs_sub_abs_le_abs_sub c d; unfold Near at z; /-> z : |c - d| ≤ 1e-8;  this : |c| - |d| ≤ |c - d| -/ linarith
  have close : ∀ e : ℕ → ℕ, (∀ v < 4, e v < cap m v ∧ e v ≤ p) → Near (μ 0 (e 0) * μ 1 (e 1) * μ 2 (e 2) * μ 3 (e 3)) (∏ v ∈ range 4, t v ^ e v) 0.0000001 := by
    intro e he
    --> e : ℕ → ℕ;  he : ∀ v < 4, e v < cap m v ∧ e v ≤ p
    have x : ∀ v < 4, Near (μ v (e v)) (t v ^ e v) 0.00000001 ∧ |t v ^ e v| ≤ 1 := fun v hv =>
      ⟨W1 v hv _ (by have := he v hv; have := (hK v hv).2.1; omega), by simpa using abs_pow_le (ht v hv) (e v)⟩
    simp only [prod_range_succ, prod_range_zero, one_mul]
    --> ⊢ Near (μ 0 (e 0) * μ 1 (e 1) * μ 2 (e 2) * μ 3 (e 3)) (t 0 ^ e 0 * t 1 ^ e 1 * t 2 ^ e 2 * t 3 ^ e 3) 1e-7
    exact le_trans (mul (mul (mul (x 0 (by omega)) (x 1 (by omega))) (x 2 (by omega))) (x 3 (by omega))).1 (by norm_num)
  have z : 0 < size m := ((mem_iff F hm (Nat.zero_le _)).1 (by rw [zero_add, (F.graded m hm).2.1]; omega)).1
  have c0 := close (fun _ => 0) fun v hv => ⟨by have := (F.ranked m hm 0 z).2.2 v hv; omega, by omega⟩
  --> c0 : Near (μ 0 0 * μ 1 0 * μ 2 0 * μ 3 0) (∏ v ∈ range 4, t v ^ 0) 1e-7
  have c1 : Near (∑ g ∈ range (first m (P + 1)), if g < first m (p + 1) then C g * (μ 0 (ex m g 0) * μ 1 (ex m g 1) * μ 2 (ex m g 2) * μ 3 (ex m g 3)) else 0) (ev m P t C) S := by
    refine Near.sum fun g _ => ?_
    --> g : ℕ;  x✝ : g ∈ range (first m (P + 1))
    --> ⊢ Near (if g < first m (p + 1) then … else 0) (C g * mon m t g) (|C g| * if g < first m (p + 1) then 1e-7 else 1)
    split_ifs with l
    --> l : g < first m (p + 1)  ⊢ Near (C g * …) (C g * mon m t g) (|C g| * 1e-7)
    · obtain ⟨a, b⟩ := (mem_iff F hm (hp.trans hP)).1 l
      --> a : g < size m;  b : deg m g ≤ p
      exact (close (ex m g) fun v hv => ⟨(F.ranked m hm g a).2.2 v hv, by unfold deg at b; interval_cases v <;> omega⟩).mul le_rfl
    --> l : ¬g < first m (p + 1)  ⊢ Near 0 (C g * mon m t g) (|C g| * 1)
    · rw [Near, zero_sub, abs_neg]; refine abs_mul_le le_rfl ?_
      --> ⊢ |mon m t g| ≤ 1
      rw [mon, abs_prod]; /-> ⊢ ∏ x ∈ range 4, |t x ^ ex m g x| ≤ 1 -/ exact prod_le_one (fun _ _ => abs_nonneg _) fun v hv => by simpa using abs_pow_le (ht v (mem_range.1 hv)) _
  rw [← sum_filter, show (range (first m (P + 1))).filter (· < first m (p + 1)) = range (first m (p + 1)) by
    ext; have := first_mono F hm hP hp; simp; omega] at c1
  --> c1 : Near (∑ a ∈ range (first m (p + 1)), C a * (μ 0 (ex m a 0) * μ 1 (ex m a 1) * μ 2 (ex m a 2) * μ 3 (ex m a 3))) (ev m P t C) S
  simp only [Near, pow_zero, prod_const_one, abs_le, mul_assoc] at c0 c1 h4
  --> c0 : -1e-7 ≤ μ 0 0 * (μ 1 0 * (μ 2 0 * μ 3 0)) - 1 ∧ μ 0 0 * (μ 1 0 * (μ 2 0 * μ 3 0)) - 1 ≤ 1e-7
  --> c1 : -S ≤ ∑ x ∈ range (first m (p + 1)), C x * (μ 0 (ex m x 0) * (μ 1 (ex m x 1) * (μ 2 (ex m x 2) * μ 3 (ex m x 3)))) - ev m P t C ∧ ∑ x ∈ range (first m (p + 1)), C x * (μ 0 (ex m x 0) * (μ 1 (ex m x 1) * (μ 2 (ex m x 2) * μ 3 (ex m x 3)))) - ev m P t C ≤ S
  --> h4 : 1.001 * ((err + S) * (μ 0 0 * (μ 1 0 * (μ 2 0 * μ 3 0)))) ≤ ∑ x ∈ range (first m (p + 1)), C x * (μ 0 (ex m x 0) * (μ 1 (ex m x 1) * (μ 2 (ex m x 2) * μ 3 (ex m x 3))))
  nlinarith [mul_le_mul_of_nonneg_left c0.1 (add_nonneg e0 S0), c1.2]

/-! ## Functions of one arc -/
open Real
def Pf (s : ℝ) : ℝ := kap * (cos (kap * s) / sin (kap * s))
def poly (l d f : ℕ) (s : ℝ) : ℝ := (1 / (l + shift l)) ^ d * ∑ n ∈ range (flen f + d), co d f n * ((s - l) / (s + shift l)) ^ n
def fn (l d f : ℕ) (s : ℝ) : ℝ := poly l d f s + rho f * Pf s

lemma N_eq : N = electrons := rfl
lemma N_pos : 0 < N := by decide
lemma kap_pos : 0 < kap := by have := N_pos; unfold kap; /-> this : 0 < N  ⊢ 0 < π / ↑(2 * N) -/ positivity
lemma kap_N : kap * N = π / 2 := by have := N_pos; unfold kap; push_cast; /-> this : 0 < N  ⊢ π / (2 * ↑N) * ↑N = π / 2 -/ field_simp

lemma trig_eq (n : ℕ) : Complex.I ^ n / n.factorial = ⟨trig n 0, trig n 1⟩ := by
  induction n with
  --> ⊢ Complex.I ^ 0 / ↑(Nat.factorial 0) = { re := trig 0 0, im := trig 0 1 }
  | zero => rw [trig, trig]; /-> ⊢ Complex.I ^ 0 / ↑(Nat.factorial 0) = { re := if 0 = 0 then ↑(1 - 0) else if 0 = 0 then (-if 0 - 1 = 0 then ↑(1 - 1) else if 1 = 0 then -trig (0 - 1 - 1) 1 / ↑(0 - 1) else trig (0 - 1 - 1) 0 / ↑(0 - 1)) / ↑0 else trig (0 - 1) 0 / ↑0, im := if 0 - 1 = 0 then ↑(1 - 1) else if 1 = 0 then -trig (0 - 1 - 1) 1 / ↑(0 - 1) else trig (0 - 1 - 1) 0 / ↑(0 - 1) } -/ simp [Complex.ext_iff]
  | succ n ih =>
    --> ih : Complex.I ^ n / ↑n.factorial = { re := trig n 0, im := trig n 1 }
    --> ⊢ Complex.I ^ (n + 1) / ↑(n + 1).factorial = { re := trig (n + 1) 0, im := trig (n + 1) 1 }
    rw [pow_succ, Nat.factorial_succ, Nat.cast_mul, mul_comm ((n + 1 : ℕ) : ℂ), mul_div_mul_comm, ih, trig.eq_1 (n + 1), trig.eq_1 (n + 1), ← mul_div_assoc]
    --> ⊢ { re := trig n 0, im := trig n 1 } * Complex.I / ↑(n + 1) = { re := if n + 1 = 0 then ↑(1 - 0) else if 0 = 0 then -trig (n + 1 - 1) 1 / ↑(n + 1) else trig (n + 1 - 1) 0 / ↑(n + 1), im := if n + 1 = 0 then ↑(1 - 1) else if 1 = 0 then -trig (n + 1 - 1) 1 / ↑(n + 1) else trig (n + 1 - 1) 0 / ↑(n + 1) }
    apply Complex.ext
    --> ⊢ (… / ↑(n + 1)).re = ….re
    · rw [Complex.div_natCast_re]; /-> ⊢ ({ re := trig n 0, im := trig n 1 } * Complex.I).re / ↑(n + 1) = … -/ simp
    --> ⊢ (… / ↑(n + 1)).im = ….im
    · rw [Complex.div_natCast_im]; /-> ⊢ ({ re := trig n 0, im := trig n 1 } * Complex.I).im / ↑(n + 1) = … -/ simp

lemma trig_near {u : ℝ} (u0 : 0 < u) (u1 : u ≤ 1.58) {n : ℕ} (hn : 4 ≤ n) (j : ℕ) :
    Near (cos u) (∑ k ∈ range (n + j), trig k 0 * u ^ k) (u ^ j * (2 * 1.58 ^ n / n.factorial)) ∧
    Near (sin u) (∑ k ∈ range (n + j), trig k 1 * u ^ k) (u ^ j * (2 * 1.58 ^ n / n.factorial)) := by
  have nu : ‖u * Complex.I‖ = u := by simp [u0.le]
  have h := Complex.exp_bound' (x := u * Complex.I) (n := n + j) (by
    --> ⊢ ‖↑u * Complex.I‖ / ↑(n + j).succ ≤ 1 / 2
    rw [nu, div_le_iff₀ (by positivity)]; have : (4 : ℝ) ≤ (n + j).succ := by exact_mod_cast (by omega)
    --> ⊢ u ≤ 1 / 2 * ↑(n + j).succ
    linarith)
  --> h : ‖Complex.exp (↑u * Complex.I) - ∑ m ∈ range (n + j), (↑u * Complex.I) ^ m / ↑m.factorial‖ ≤ ‖↑u * Complex.I‖ ^ (n + j) / ↑(n + j).factorial * 2
  have e : ∀ k : ℕ, (u * Complex.I) ^ k / k.factorial = (⟨trig k 0, trig k 1⟩ : ℂ) * (u ^ k : ℝ) := fun k => by rw [← trig_eq]; push_cast; /-> k : ℕ  ⊢ (↑u * Complex.I) ^ k / ↑k.factorial = Complex.I ^ k / ↑k.factorial * ↑u ^ k -/ ring
  simp only [e, nu] at h
  --> h : ‖Complex.exp (↑u * Complex.I) - ∑ x ∈ range (n + j), { re := trig x 0, im := trig x 1 } * ↑(u ^ x)‖ ≤ u ^ (n + j) / ↑(n + j).factorial * 2
  have h := h.trans (show _ ≤ u ^ j * (2 * 1.58 ^ n / n.factorial) from
    calc _ = u ^ j * (2 * u ^ n / (n + j).factorial) := by ring
      _ ≤ _ := by gcongr; /-> ⊢ n ≤ n + j -/ omega)
  --> h : … ≤ u ^ j * (2 * 1.58 ^ n / ↑n.factorial)
  constructor
  --> ⊢ Near (cos u) (∑ k ∈ range (n + j), trig k 0 * u ^ k) (u ^ j * (2 * 1.58 ^ n / ↑n.factorial))
  · simpa [Near, -Complex.ofReal_pow] using (Complex.abs_re_le_norm _).trans h
  --> ⊢ Near (sin u) (∑ k ∈ range (n + j), trig k 1 * u ^ k) (u ^ j * (2 * 1.58 ^ n / ↑n.factorial))
  · simpa [Near, -Complex.ofReal_pow] using (Complex.abs_im_le_norm _).trans h

lemma Pf_near {s : ℝ} (s0 : 0 < s) (s1 : s ≤ N) : Near (Pf s - 1 / s) (∑ n ∈ range NH, kap * hco n * (kap * s) ^ n) HE := by
  have k0 := kap_pos
  --> k0 : 0 < kap
  have u0 : 0 < kap * s := by positivity
  have u2 : kap * s ≤ π / 2 := by rw [← kap_N]; /-> ⊢ kap * s ≤ kap * ↑N -/ gcongr
  have e : 1 / s = kap / (kap * s) := by field_simp
  have hn : 4 ≤ NH := by decide
  unfold Pf HE hres; rw [e]
  --> ⊢ Near (kap * (cos (kap * s) / sin (kap * s)) - kap / (kap * s)) … (kap * 2 * (∑ k ∈ range (NH + NH), |(if k < NH then trig (k + 1) 0 - trig (k + 2) 1 else 0) - ∑ i ∈ range NH, ∑ j ∈ range NH, if i + j = k then hco i * trig (j + 1) 1 else 0| * 1.58 ^ k + 8 * 1.58 ^ NH / ↑NH.factorial * (1 + ∑ k ∈ range NH, |hco k| * 1.58 ^ k)))
  generalize kap * s = u at *
  --> u : ℝ;  u0 : 0 < u;  u2 : u ≤ π / 2;  e : 1 / s = kap / u
  --> ⊢ Near (kap * (cos u / sin u) - kap / u) (∑ n ∈ range NH, kap * hco n * u ^ n) …
  generalize NH = n at *
  --> n : ℕ;  hn : 4 ≤ n
  --> ⊢ Near (kap * (cos u / sin u) - kap / u) (∑ n ∈ range n, kap * hco n * u ^ n) (kap * 2 * (∑ k ∈ range (n + n), |(if k < n then trig (k + 1) 0 - trig (k + 2) 1 else 0) - ∑ i ∈ range n, ∑ j ∈ range n, …| * 1.58 ^ k + 8 * 1.58 ^ n / ↑n.factorial * (1 + ∑ k ∈ range n, |hco k| * 1.58 ^ k)))
  have u1 : u ≤ 1.58 := by linarith [pi_lt_d2]
  have sn : u ≤ 2 * sin u := by
    have := mul_le_sin u0.le u2
    --> this : 2 / π * u ≤ sin u
    have : 1 / 2 ≤ 2 / π := by rw [le_div_iff₀ pi_pos]; /-> ⊢ 1 / 2 * π ≤ 2 -/ linarith [pi_le_four]
    nlinarith
  have sp : 0 < sin u := by linarith
  have t00 : trig 0 0 = 1 := by rw [trig]; /-> ⊢ (if 0 = 0 then ↑(1 - 0) else if 0 = 0 then -trig (0 - 1) 1 / ↑0 else trig (0 - 1) 0 / ↑0) = 1 -/ simp
  have t01 : trig 0 1 = 0 := by rw [trig]; /-> ⊢ (if 0 = 0 then ↑(1 - 1) else if 1 = 0 then -trig (0 - 1) 1 / ↑0 else trig (0 - 1) 0 / ↑0) = 0 -/ simp
  have t11 : trig 1 1 = 1 := by rw [trig]; /-> ⊢ (if 1 = 0 then ↑(1 - 1) else if 1 = 0 then -trig (1 - 1) 1 / ↑1 else trig (1 - 1) 0 / ↑1) = 1 -/ simp [t00]
  have pw := fun k (_ : k ∈ range n) => abs_pow_le ((abs_of_pos u0).trans_le u1) k
  --> pw : ∀ k ∈ range n, |u ^ k| ≤ 1.58 ^ k
  set ε := 2 * (1.58 : ℝ) ^ n / n.factorial with hε
  have dv : ∀ {a b : ℝ} {j : ℕ}, Near a b (u ^ j * ε) → |(a - b) / u ^ j| ≤ ε := fun h => by
    --> h : Near a✝ b✝ (u ^ j✝ * ε)  ⊢ |(a✝ - b✝) / u ^ j✝| ≤ ε
    rw [abs_div, abs_of_pos (pow_pos u0 _), div_le_iff₀' (by positivity)]; /-> ⊢ |a✝ - b✝| ≤ u ^ j✝ * ε -/ exact h
  have a := dv (trig_near u0 u1 hn 1).1
  --> a : |(cos u - ∑ k ∈ range (n + 1), trig k 0 * u ^ k) / u ^ 1| ≤ ε
  have b := dv (trig_near u0 u1 hn 2).2
  --> b : |(sin u - ∑ k ∈ range (n + 2), trig k 1 * u ^ k) / u ^ 2| ≤ ε
  have c := abs_mul_le (abs_lin (c := hco) pw) (dv (trig_near u0 u1 hn 1).2)
  --> c : |(∑ i ∈ range n, hco i * u ^ i) * ((sin u - ∑ k ∈ range (n + 1), trig k 1 * u ^ k) / u ^ 1)| ≤ (∑ i ∈ range n, |hco i| * 1.58 ^ i) * ε
  have d := abs_lin (s := range (n + n)) (c := fun k => (if k < n then trig (k + 1) 0 - trig (k + 2) 1 else 0) -
    ∑ i ∈ range n, ∑ j ∈ range n, if i + j = k then hco i * trig (j + 1) 1 else 0) fun k _ => abs_pow_le ((abs_of_pos u0).trans_le u1) k
  --> d : |∑ i ∈ range (n + n), ((if i < n then trig (i + 1) 0 - trig (i + 2) 1 else 0) - ∑ i_1 ∈ range n, ∑ j ∈ range n, if i_1 + j = i then hco i_1 * trig (j + 1) 1 else 0) * u ^ i| ≤ ∑ i ∈ range (n + n), |(if i < n then trig (i + 1) 0 - trig (i + 2) 1 else 0) - ∑ i_1 ∈ range n, ∑ j ∈ range n, if i_1 + j = i then hco i_1 * trig (j + 1) 1 else 0| * 1.58 ^ i
  have sq := square_eq n (n + n) 0 hco (fun j => trig (j + 1) 1) u (by omega)
  --> sq : ∑ k ∈ range (n + n), (∑ i ∈ range n, ∑ j ∈ range n, if i + j + 0 = k then hco i * trig (j + 1) 1 else 0) * u ^ k = u ^ 0 * ((∑ i ∈ range n, hco i * u ^ i) * ∑ j ∈ range n, trig (j + 1) 1 * u ^ j)
  simp only [add_zero, pow_zero, one_mul] at sq
  --> sq : ∑ x ∈ range (n + n), (∑ x_1 ∈ range n, ∑ x_2 ∈ range n, if x_1 + x_2 = x then hco x_1 * trig (x_2 + 1) 1 else 0) * u ^ x = (∑ i ∈ range n, hco i * u ^ i) * …
  conv_lhs at d => simp only [sub_mul, sum_sub_distrib]; rw [sq, sum_range_add, sum_congr rfl fun k h => by rw [if_pos (mem_range.1 h)]]; simp [sub_mul]
  --> d : |∑ x ∈ range n, trig (x + 1) 0 * u ^ x - ∑ x ∈ range n, trig (x + 2) 1 * u ^ x - (∑ i ∈ range n, hco i * u ^ i) * ∑ j ∈ range n, trig (j + 1) 1 * u ^ j| ≤ …
  rw [sum_range_succ'] at a c
  --> a : |(cos u - (∑ k ∈ range n, trig (k + 1) 0 * u ^ (k + 1) + trig 0 0 * u ^ 0)) / u ^ 1| ≤ ε
  --> c : |(∑ i ∈ range n, hco i * u ^ i) * ((sin u - (∑ k ∈ range n, trig (k + 1) 1 * u ^ (k + 1) + trig 0 1 * u ^ 0)) / u ^ 1)| ≤ …
  rw [sum_range_succ', sum_range_succ'] at b
  --> b : |(sin u - (∑ k ∈ range n, trig (k + 1 + 1) 1 * u ^ (k + 1 + 1) + trig (0 + 1) 1 * u ^ (0 + 1) + trig 0 1 * u ^ 0)) / u ^ 2| ≤ ε
  simp only [pow_succ u, ← mul_assoc, ← sum_mul, t00, t01, t11, zero_add, pow_zero, one_mul] at a b c
  --> a : |(cos u - ((∑ i ∈ range n, trig (i + 1) 0 * u ^ i) * u + 1)) / u| ≤ ε
  --> b : |(sin u - ((∑ i ∈ range n, trig (i + 1 + 1) 1 * u ^ i) * u * u + u + 0 * 1)) / (u * u)| ≤ ε
  --> c : |(∑ i ∈ range n, hco i * u ^ i) * ((sin u - ((∑ i ∈ range n, trig (i + 1) 1 * u ^ i) * u + 0 * 1)) / u)| ≤ …
  simp only [mul_assoc kap, ← mul_sum]
  --> ⊢ Near (kap * (cos u / sin u) - kap / u) (kap * ∑ i ∈ range n, hco i * u ^ i) (kap * (2 * …))
  rw [show kap * (cos u / sin u) - kap / u = kap * (cos u / sin u - 1 / u) by ring]
  --> ⊢ Near (kap * (cos u / sin u - 1 / u)) … …
  refine Near.mul ?_ (abs_of_pos k0).le
  --> ⊢ Near (cos u / sin u - 1 / u) (∑ i ∈ range n, hco i * u ^ i) …
  have H0 : 0 ≤ ∑ k ∈ range n, |hco k| * (1.58 : ℝ) ^ k := by positivity
  have ε0 : 0 ≤ ε := by positivity
  have f := (abs_add_le _ _).trans (add_le_add d ((abs_sub _ _).trans (add_le_add ((abs_sub _ _).trans (add_le_add a b)) c)))
  refine le_trans (le_of_eq ?_) ((abs_mul_le (x := u / sin u) (a := 2) (by rw [abs_of_pos (by positivity), div_le_iff₀ sp]; exact sn) f).trans ?_)
  · congr 1; field_simp; ring
  --> ⊢ 2 * (∑ i ∈ range (n + n), |(if i < n then trig (i + 1) 0 - trig (i + 2) 1 else 0) - ∑ i_1 ∈ range n, ∑ j ∈ range n, if i_1 + j = i then hco i_1 * trig (j + 1) 1 else 0| * 1.58 ^ i + (ε + ε + (∑ i ∈ range n, |hco i| * 1.58 ^ i) * ε)) ≤ 2 * …
  · rw [show 8 * (1.58 : ℝ) ^ n / n.factorial = 4 * ε by rw [hε]; ring]; /-> ⊢ … ≤ 2 * (… + 4 * ε * …) -/ nlinarith [mul_nonneg H0 ε0]

lemma shift_eq {n M : ℕ} (h : n ≤ M) (a : ℕ → ℝ) (u v δ : ℝ) :
    ∑ j ∈ range n, a j * (v * δ + u) ^ j = ∑ k ∈ range M, (∑ j ∈ range n, a j * binom j k * v ^ k * u ^ (j - k)) * δ ^ k := by
  simp only [sum_mul]; rw [sum_comm]
  --> ⊢ … = ∑ y ∈ range n, ∑ x ∈ range M, a y * binom y x * v ^ x * u ^ (y - x) * δ ^ x
  refine sum_congr rfl fun j hj => ?_
  --> j : ℕ;  hj : j ∈ range n
  --> ⊢ a j * (v * δ + u) ^ j = ∑ x ∈ range M, a j * binom j x * v ^ x * u ^ (j - x) * δ ^ x
  rw [add_pow, mul_sum, ← sum_subset (range_subset_range.2 (show j + 1 ≤ M by rw [mem_range] at hj; /-> hj : j < n -/ omega))]
  --> ⊢ ∑ i ∈ range (j + 1), a j * ((v * δ) ^ i * u ^ (j - i) * ↑(j.choose i)) = ∑ x ∈ range (j + 1), …
  · exact sum_congr rfl fun k _ => by unfold binom; /-> k : ℕ;  x✝ : k ∈ range (j + 1)  ⊢ a j * ((v * δ) ^ k * u ^ (j - k) * ↑(j.choose k)) = a j * ↑(j.choose k) * v ^ k * u ^ (j - k) * δ ^ k -/ ring
  --> ⊢ ∀ x ∈ range M, x ∉ range (j + 1) → a j * binom j x * v ^ x * u ^ (j - x) * δ ^ x = 0
  · intro k _ n; /-> h : n✝ ≤ M;  hj : j ∈ range n✝;  k : ℕ;  a✝ : k ∈ range M;  n : k ∉ range (j + 1)  ⊢ a j * binom j k * v ^ k * u ^ (j - k) * δ ^ k = 0 -/ simp [binom, Nat.choose_eq_zero_of_lt (show j < k by simpa using n)]

lemma near_cut {n M : ℕ} (h : n ≤ M) (c : ℕ → ℝ) {δ r : ℝ} (d : |δ| ≤ r) :
    Near (∑ k ∈ range M, c k * δ ^ k) (∑ k ∈ range n, c k * δ ^ k) (∑ k ∈ range (M - n), |c (n + k)| * r ^ (n + k)) := by
  obtain ⟨e, rfl⟩ := Nat.exists_eq_add_of_le h
  --> e : ℕ;  h : n ≤ n + e
  --> ⊢ Near (∑ k ∈ range (n + e), c k * δ ^ k) (∑ k ∈ range n, c k * δ ^ k) (∑ k ∈ range (n + e - n), |c (n + k)| * r ^ (n + k))
  rw [Near, sum_range_add, add_sub_cancel_left, Nat.add_sub_cancel_left]; /-> ⊢ |∑ x ∈ range e, c (n + x) * δ ^ (n + x)| ≤ ∑ k ∈ range e, |c (n + k)| * r ^ (n + k) -/ exact abs_lin fun _ _ => abs_pow_le d _

/-- What is left out of `1/s` on a singular interval. -/
def sing (r i : ℕ) (s : ℝ) : ℝ := if ising (int0 r + i) = 0 then 0 else |(1 - s / In.base r i) ^ ising (int0 r + i) / s|

section interval
open In
variable {r i : ℕ} (I : interval r i = 1) {s : ℝ} (s0 : 0 < s) (s1 : s ≤ N) (hs : |s - imid (int0 r + i)| ≤ irad (int0 r + i))
include I s0 s1 hs

lemma Y_near (n) : Near (((s - ilen (int0 r + i)) / (s + shift (ilen (int0 r + i)))) ^ n)
    (∑ k ∈ range (iterms (int0 r + i)), Y0 r i n k * (s - imid (int0 r + i)) ^ k) (YE r i n) := by
  obtain ⟨d, p, -⟩ := flag I
  --> d : irad (int0 r + i) < |den r i|;  p : 0 < iterms (int0 r + i)
  rw [show s - ilen (int0 r + i) = num r i + (s - imid (int0 r + i)) by unfold num; /-> ⊢ s - ↑(ilen (int0 r + i)) = imid (int0 r + i) - ↑(ilen (int0 r + i)) + (s - imid (int0 r + i)) -/ ring,
    show s + shift (ilen (int0 r + i)) = den r i + (s - imid (int0 r + i)) by unfold den; /-> ⊢ s + shift (ilen (int0 r + i)) = imid (int0 r + i) + shift (ilen (int0 r + i)) + (s - imid (int0 r + i)) -/ ring]
  --> ⊢ Near (((num r i + (s - imid (int0 r + i))) / (den r i + (s - imid (int0 r + i)))) ^ n) … (YE r i n)
  generalize s - imid (int0 r + i) = δ at *
  --> δ : ℝ;  hs : |δ| ≤ irad (int0 r + i)
  --> ⊢ Near (((num r i + δ) / (den r i + δ)) ^ n) (∑ k ∈ range (iterms (int0 r + i)), Y0 r i n k * δ ^ k) (YE r i n)
  have dl : |den r i| - irad (int0 r + i) ≤ |den r i + δ| := by linarith [abs_add' (den r i) δ, add_comm δ (den r i) ▸ le_refl |δ + den r i|, abs_sub_abs_le_abs_sub (den r i) (-δ), abs_neg δ, sub_neg_eq_add (den r i) δ ▸ le_refl |den r i - -δ|, congrArg abs (sub_neg_eq_add (den r i) δ)]
  have d0 : den r i + δ ≠ 0 := abs_pos.1 (by linarith)
  induction n with
  | zero =>
    --> ⊢ Near (((num r i + δ) / (den r i + δ)) ^ 0) (∑ k ∈ range (iterms (int0 r + i)), Y0 r i 0 k * δ ^ k) (YE r i 0)
    rw [sum_eq_single_of_mem 0 (mem_range.2 p) fun k _ n => by simp [Y0, n]]
    --> ⊢ Near (((num r i + δ) / (den r i + δ)) ^ 0) (Y0 r i 0 0 * δ ^ 0) (YE r i 0)
    simp [Near, YE, Y0, p.ne', YP]
  | succ n ih =>
    --> ih : Near (((num r i + δ) / (den r i + δ)) ^ n) (∑ k ∈ range (iterms (int0 r + i)), Y0 r i n k * δ ^ k) (YE r i n)
    --> ⊢ Near (((num r i + δ) / (den r i + δ)) ^ (n + 1)) (∑ k ∈ range (iterms (int0 r + i)), Y0 r i (n + 1) k * δ ^ k) (YE r i (n + 1))
    have e : YE r i (n + 1) = (|den r i| - irad (int0 r + i))⁻¹ * ((|num r i| + irad (int0 r + i)) * YE r i n + YR r i n) := by
      rw [YE, YE, sum_range_succ, mul_add, mul_sum, mul_sum]; congr 1
      --> ⊢ ∑ x ∈ range n, YR r i x / (|den r i| - irad (int0 r + i)) * ((|num r i| + irad (int0 r + i)) / (|den r i| - irad (int0 r + i))) ^ (n + 1 - 1 - x) = ∑ i_1 ∈ range n, (|den r i| - irad (int0 r + i))⁻¹ * ((|num r i| + irad (int0 r + i)) * (YR r i i_1 / (|den r i| - irad (int0 r + i)) * ((|num r i| + irad (int0 r + i)) / (|den r i| - irad (int0 r + i))) ^ (n - 1 - i_1)))
      · refine sum_congr rfl fun j hj => ?_
        --> j : ℕ;  hj : j ∈ range n
        --> ⊢ YR r i j / (|den r i| - irad (int0 r + i)) * … ^ (n + 1 - 1 - j) = (|den r i| - irad (int0 r + i))⁻¹ * ((|num r i| + irad (int0 r + i)) * (YR r i j / (|den r i| - irad (int0 r + i)) * … ^ (n - 1 - j)))
        rw [show n + 1 - 1 - j = n - 1 - j + 1 by rw [mem_range] at hj; omega, pow_succ]; /-> ⊢ … * (… * ((|num r i| + irad (int0 r + i)) / (|den r i| - irad (int0 r + i)))) = (|den r i| - irad (int0 r + i))⁻¹ * ((|num r i| + irad (int0 r + i)) * (YR r i j / (|den r i| - irad (int0 r + i)) * ((|num r i| + irad (int0 r + i)) / (|den r i| - irad (int0 r + i))) ^ (n - 1 - j))) -/ ring
      --> ⊢ YR r i n / (|den r i| - irad (int0 r + i)) * ((|num r i| + irad (int0 r + i)) / (|den r i| - irad (int0 r + i))) ^ (n + 1 - 1 - n) = (|den r i| - irad (int0 r + i))⁻¹ * YR r i n
      · simp; /-> ⊢ YR r i n / (|den r i| - irad (int0 r + i)) = (|den r i| - irad (int0 r + i))⁻¹ * YR r i n -/ ring
    have z : ∀ n, Y0 r i n (iterms (int0 r + i)) = 0 := fun n => if_pos le_rfl
    have R : Near ((num r i + δ) * ∑ k ∈ range (iterms (int0 r + i)), Y0 r i n k * δ ^ k)
        ((den r i + δ) * ∑ k ∈ range (iterms (int0 r + i)), Y0 r i (n + 1) k * δ ^ k) (YR r i n) := by
      refine le_trans (le_of_eq ?_) (abs_lin fun k _ => abs_pow_le hs k)
      --> ⊢ |(num r i + δ) * … - (den r i + δ) * …| = |∑ i_1 ∈ range (iterms (int0 r + i) + 1), (den r i * Y0 r i (n + 1) i_1 - num r i * Y0 r i n i_1 + if i_1 = 0 then 0 else Y0 r i (n + 1) (i_1 - 1) - Y0 r i n (i_1 - 1)) * δ ^ i_1|
      rw [abs_sub_comm]; congr 1
      --> ⊢ … - (num r i + δ) * ∑ k ∈ range (iterms (int0 r + i)), Y0 r i n k * δ ^ k = …
      conv_rhs => simp only [add_mul, sum_add_distrib]; rw [sum_range_succ, sum_range_succ']
      simp only [z, mul_zero, sub_self, zero_mul, add_zero, if_true, Nat.add_one_ne_zero, if_false, Nat.add_sub_cancel, mul_sum, ← sum_add_distrib, ← sum_sub_distrib]
      --> ⊢ ∑ x ∈ range (iterms (int0 r + i)), ((den r i + δ) * (Y0 r i (n + 1) x * δ ^ x) - (num r i + δ) * (Y0 r i n x * δ ^ x)) = ∑ x ∈ range (iterms (int0 r + i)), ((den r i * Y0 r i (n + 1) x - num r i * Y0 r i n x) * δ ^ x + (Y0 r i (n + 1) x - Y0 r i n x) * δ ^ (x + 1))
      exact sum_congr rfl fun k _ => by ring
    rw [e]
    --> ⊢ Near … … ((|den r i| - irad (int0 r + i))⁻¹ * ((|num r i| + irad (int0 r + i)) * YE r i n + YR r i n))
    refine (((ih.mul ((abs_add_le (num r i) δ).trans (by linarith))).trans R rfl).mul (x := (den r i + δ)⁻¹) ?_).eq ?_
    --> ⊢ |(den r i + δ)⁻¹| ≤ (|den r i| - irad (int0 r + i))⁻¹
    · rw [abs_inv]; /-> ⊢ |den r i + δ|⁻¹ ≤ (|den r i| - irad (int0 r + i))⁻¹ -/ exact inv_anti₀ (by linarith) dl
    --> ⊢ ((num r i + δ) / (den r i + δ)) ^ (n + 1) - ∑ k ∈ range (iterms (int0 r + i)), Y0 r i (n + 1) k * δ ^ k = (den r i + δ)⁻¹ * ((num r i + δ) * ((num r i + δ) / (den r i + δ)) ^ n) - (den r i + δ)⁻¹ * ((den r i + δ) * ∑ k ∈ range (iterms (int0 r + i)), Y0 r i (n + 1) k * δ ^ k)
    · rw [inv_mul_cancel_left₀ d0, pow_succ]; /-> ⊢ ((num r i + δ) / (den r i + δ)) ^ n * ((num r i + δ) / (den r i + δ)) - … = … - … -/ ring

lemma P_near : Near (Pf s - sing r i s) (∑ k ∈ range (iterms (int0 r + i)), PC r i k * (s - imid (int0 r + i)) ^ k) (PE r i) := by
  obtain ⟨-, -, p, q, w⟩ := flag I
  --> p : iterms (int0 r + i) ≤ NH;  q : ising (int0 r + i) ≤ NH
  --> w : ising (int0 r + i) ≠ 0 ∨ irad (int0 r + i) < imid (int0 r + i)
  refine Near.trans ?_ (near_cut p (PC r i) hs) rfl
  --> ⊢ Near (Pf s - sing r i s) (∑ k ∈ range NH, …) (HE + if ising (int0 r + i) = 0 then (irad (int0 r + i) / imid (int0 r + i)) ^ NH / (imid (int0 r + i) - irad (int0 r + i)) else 0)
  have a := Pf_near s0 s1
  --> a : Near (Pf s - 1 / s) (∑ n ∈ range NH, kap * hco n * (kap * s) ^ n) HE
  rw [show kap * s = kap * (s - imid (int0 r + i)) + kap * imid (int0 r + i) by ring, shift_eq le_rfl] at a
  --> a : Near (Pf s - 1 / s) (∑ k ∈ range NH, (∑ j ∈ range NH, kap * hco j * binom j k * kap ^ k * (kap * imid (int0 r + i)) ^ (j - k)) * (s - imid (int0 r + i)) ^ k) HE
  simp only [PC, add_mul, sum_add_distrib]
  --> ⊢ Near (Pf s - sing r i s) (∑ x ∈ range NH, (∑ n ∈ range NH, hbin n x * MP r i (n - x)) * (s - imid (int0 r + i)) ^ x + ∑ x ∈ range NH, (if ising (int0 r + i) = 0 then (-1 / imid (int0 r + i)) ^ x / imid (int0 r + i) else ∑ n ∈ range (ising (int0 r + i)), 1 / base r i * binom n x * (-1 / base r i) ^ x * (1 - imid (int0 r + i) / base r i) ^ (n - x)) * (s - imid (int0 r + i)) ^ x) …
  rw [show Pf s - sing r i s = Pf s - 1 / s + (1 / s - sing r i s) by ring]
  --> ⊢ Near (Pf s - 1 / s + (1 / s - sing r i s)) … …
  refine a.add ?_
  --> ⊢ Near (1 / s - sing r i s) (∑ x ∈ range NH, …) (if ising (int0 r + i) = 0 then … else 0)
  have geo : ∀ b : ℝ, b ≠ 0 → ∀ n, ∑ k ∈ range n, 1 / b * (1 - s / b) ^ k = 1 / s - (1 - s / b) ^ n / s := fun b b0 n => by
    --> b : ℝ;  b0 : b ≠ 0;  n : ℕ  ⊢ ∑ k ∈ range n, 1 / b * (1 - s / b) ^ k = 1 / s - (1 - s / b) ^ n / s
    induction n with
    --> ⊢ ∑ k ∈ range 0, 1 / b * (1 - s / b) ^ k = 1 / s - (1 - s / b) ^ 0 / s
    | zero => simp
    --> ih : ∑ k ∈ range n, 1 / b * (1 - s / b) ^ k = 1 / s - (1 - s / b) ^ n / s
    --> ⊢ ∑ k ∈ range (n + 1), 1 / b * (1 - s / b) ^ k = 1 / s - (1 - s / b) ^ (n + 1) / s
    | succ n ih => rw [sum_range_succ, ih, pow_succ]; generalize (1 - s / b) ^ n = x; field_simp; /-> x : ℝ  ⊢ (1 - x) * b + s * x = b - x * (b - s) -/ ring
  unfold sing; split_ifs with z
  --> z : ising (int0 r + i) = 0
  --> ⊢ Near (1 / s - 0) (∑ x ∈ range NH, … * (s - imid (int0 r + i)) ^ x) (… / …)
  · have l := w.resolve_left (not_not.2 z)
    --> l : irad (int0 r + i) < imid (int0 r + i)
    have m0 : 0 < imid (int0 r + i) := ((abs_nonneg _).trans hs).trans_lt l
    have e : 1 - s / imid (int0 r + i) = -1 / imid (int0 r + i) * (s - imid (int0 r + i)) := by field_simp; /-> ⊢ imid (int0 r + i) - s = -(s - imid (int0 r + i)) -/ ring
    refine Near.to ?_ ((sum_congr rfl fun k _ => by rw [e, mul_pow]; ring).trans (geo _ m0.ne' NH))
    --> ⊢ Near (1 / s - 0) (1 / s - (1 - s / imid (int0 r + i)) ^ NH / s) …
    rw [Near, sub_zero, sub_sub_cancel, abs_div, abs_of_pos s0]
    --> ⊢ |(1 - s / imid (int0 r + i)) ^ NH| / s ≤ … / …
    have b := abs_pow_le (x := 1 - s / imid (int0 r + i)) (r := irad (int0 r + i) / imid (int0 r + i))
      (by rw [one_sub_div m0.ne', abs_div, abs_of_pos m0, abs_sub_comm]; gcongr) NH
    --> b : |(1 - s / imid (int0 r + i)) ^ NH| ≤ (irad (int0 r + i) / imid (int0 r + i)) ^ NH
    exact div_le_div₀ ((abs_nonneg _).trans b) b (by linarith) (by linarith [(abs_le.1 hs).1])
  --> z : ¬ising (int0 r + i) = 0
  --> ⊢ Near (1 / s - |(1 - s / base r i) ^ ising (int0 r + i) / s|) (∑ x ∈ range NH, (∑ n ∈ range (ising (int0 r + i)), …) * (s - imid (int0 r + i)) ^ x) 0
  · have l : s ≤ base r i := by unfold base; /-> ⊢ s ≤ imid (int0 r + i) + irad (int0 r + i) -/ linarith [(abs_le.1 hs).2]
    have b0 := s0.trans_le l
    --> b0 : 0 < base r i
    have : 0 ≤ 1 - s / base r i := by rwa [sub_nonneg, div_le_one b0]
    rw [← shift_eq q (fun _ => 1 / base r i), abs_of_nonneg (by positivity), ← geo _ b0.ne',
      show -1 / base r i * (s - imid (int0 r + i)) + (1 - imid (int0 r + i) / base r i) = 1 - s / base r i by ring]
    --> ⊢ Near (∑ k ∈ range (ising (int0 r + i)), 1 / base r i * (1 - s / base r i) ^ k) (∑ j ∈ range (ising (int0 r + i)), 1 / base r i * (1 - s / base r i) ^ j) 0
    simp [Near]

lemma fn_near {f n} (hf : f < nfun r (ilen (int0 r + i))) (hn : n ≤ iterms (int0 r + i)) :
    Near (fn (ilen (int0 r + i)) (lorder r (ilen (int0 r + i)) f) (lfun r (ilen (int0 r + i)) f) s - rho (lfun r (ilen (int0 r + i)) f) * sing r i s)
      (∑ k ∈ range n, FC r i f k * (s - imid (int0 r + i)) ^ k) (TL r i f n) := by
  rw [TL, if_pos hf]
  --> ⊢ Near … … (FE r i f + ∑ k ∈ range (iterms (int0 r + i) - n), |FC r i f (n + k)| * RP r i (n + k))
  refine Near.trans ?_ (near_cut hn (FC r i f) hs) rfl
  --> ⊢ Near … (∑ k ∈ range (iterms (int0 r + i)), …) (FE r i f)
  rw [FE, if_pos hf, sum_congr rfl fun k hk => by rw [FC, if_pos ⟨hf, mem_range.1 hk⟩]]
  --> ⊢ Near … (∑ k ∈ range (iterms (int0 r + i)), fcoef r i (lorder r (ilen (int0 r + i)) f) (lfun r (ilen (int0 r + i)) f) k * (s - imid (int0 r + i)) ^ k) (ferror r i (lorder r (ilen (int0 r + i)) f) (lfun r (ilen (int0 r + i)) f))
  refine (((Near.sum fun n _ => (Y_near I s0 s1 hs n).mul le_rfl).mul le_rfl).add ((P_near I s0 s1 hs).mul le_rfl)).eq ?_
  congr 1
  --> ⊢ … - … = SC r (ilen (int0 r + i)) (lorder r (ilen (int0 r + i)) f) * ∑ i_1 ∈ range (flen (lfun r (ilen (int0 r + i)) f) + lorder r (ilen (int0 r + i)) f), co (lorder r (ilen (int0 r + i)) f) (lfun r (ilen (int0 r + i)) f) i_1 * ((s - ↑(ilen (int0 r + i))) / (s + shift (ilen (int0 r + i)))) ^ i_1 + rho (lfun r (ilen (int0 r + i)) f) * (Pf s - sing r i s)
  · unfold fn poly SC; ring
  · simp only [fcoef, add_mul, sum_add_distrib, mul_sum, sum_mul, mul_assoc]; rw [sum_comm]
end interval

end Cert
end

/-! # Every region's share of the local energy has the right sign -/
noncomputable section
namespace Cert
open Finset Numerics

/-- The length of the `l` gaps that follow electron `s`. -/
def len (x : ℕ → ℝ) (s l : ℕ) : ℝ := ∑ k ∈ range l, x ((s + k) % N)
def Gaps (x : ℕ → ℝ) : Prop := (∀ i < N, 0 < x i) ∧ ∑ i ∈ range N, x i = N
def ten (T : ℕ) (X : ℕ → ℕ → ℝ) : ℝ :=
  ∑ i ∈ range (tmax T 0), X 0 i * ∑ j ∈ range (tn1 T i), X 1 j * ∑ k ∈ range (tn2 T i j), tco (toff T i j + k) * X 2 k
def tval (x : ℕ → ℝ) (T : ℕ) (d : ℕ → ℕ) (p : ℕ) : ℝ := ten T fun a i => fn (tlen T a) (d a) (tfun T a + i) (len x (p + tstart T a) (tlen T a))
def val (x : ℕ → ℝ) (z p : ℕ) : ℝ := tval x (z / 27) (order z) p
def grp (x : ℕ → ℝ) (r g : ℕ) : ℝ :=
  ∑ e ∈ range (gcount r g), gco (goff r g + e) * val x (acode r (gatom (goff r g + e))) (aplace r (gatom (goff r g + e)))
def share (x : ℕ → ℝ) (r : ℕ) : ℝ := ∑ j ∈ range (nprod r), grp x r (2 * j) * grp x r (2 * j + 1)
def side (x : ℕ → ℝ) (r j : ℕ) : ℝ := ∑ i ∈ range N, vmask (rdim r) j (label r i) * x i
def uarc (x : ℕ → ℝ) (r u : ℕ) : ℝ := ∑ i ∈ range N, umask r u (label r i) * x i

lemma Near.le {a b e f} (h : Near a b e) (l : e ≤ f) : Near a b f := le_trans h l
lemma term_eq (r t x A g) : In.term r t x A g = x * In.EM r t A g := by
  unfold In.term; /-> ⊢ (if ecount (apat r A (axis t)) g = 0 then 0 else if A < nshared r then x * In.EM r t A g else x * if g < first (rdim r) (In.AP r t A + 1) then In.atom r t A g else 0) = x * In.EM r t A g -/ by_cases h : ecount (apat r A (axis t)) g = 0 <;> simp [h, In.EM, In.atom]
lemma sum_shift {f : ℕ → ℝ} (h : ∀ i, f (i + N) = f i) (p : ℕ) : ∑ i ∈ range N, f (i + p) = ∑ i ∈ range N, f i := by
  induction p with
  --> ⊢ ∑ i ∈ range N, f (i + 0) = ∑ i ∈ range N, f i
  | zero => rfl
  | succ p ih =>
    --> ih : ∑ i ∈ range N, f (i + p) = ∑ i ∈ range N, f i
    --> ⊢ ∑ i ∈ range N, f (i + (p + 1)) = ∑ i ∈ range N, f i
    have := (sum_range_succ (fun i => f (i + p)) N).symm.trans (sum_range_succ' _ N)
    --> this : ∑ x ∈ range N, f (x + p) + f (N + p) = ∑ k ∈ range N, f (k + 1 + p) + f (0 + p)
    rw [add_comm N p, h, zero_add, add_left_inj, ih] at this
    --> this : ∑ i ∈ range N, f i = ∑ k ∈ range N, f (k + 1 + p)
    rw [this]; /-> ⊢ ∑ i ∈ range N, f (i + (p + 1)) = ∑ k ∈ range N, f (k + 1 + p) -/ simp only [add_assoc, add_comm 1 p]
lemma Gaps.pos {x} (g : Gaps x) (i) : 0 < x (i % N) := g.1 _ (Nat.mod_lt _ N_pos)
lemma Gaps.len_pos {x} (g : Gaps x) (s) {l} (h : 0 < l) : 0 < len x s l := sum_pos (fun _ _ => g.pos _) (nonempty_range_iff.2 h.ne')
lemma Gaps.len_N {x} (g : Gaps x) (s) : len x s N = N := by
  simp only [len, add_comm s]
  --> ⊢ ∑ x_1 ∈ range N, x ((x_1 + s) % N) = ↑N
  rw [sum_shift (f := fun i => x (i % N)) (by simp), ← g.2]; /-> ⊢ ∑ i ∈ range N, x (i % N) = ∑ i ∈ range N, x i -/ exact sum_congr rfl fun i h => by rw [Nat.mod_eq_of_lt (mem_range.1 h)]
lemma Gaps.len_le {x} (g : Gaps x) (s) {l} (h : l ≤ N) : len x s l ≤ N :=
  (sum_le_sum_of_subset_of_nonneg (range_subset_range.2 h) fun _ _ _ => (g.pos _).le).trans (g.len_N s).le

lemma fn_one (F : Fx) (l s) : fn l 0 0 s = 1 := by
  obtain ⟨a, b, c, -⟩ := F.funs
  --> a : flen 0 = 1;  b : fco 0 0 = 1;  c : fpole 0 = 0
  have : co 0 0 0 = 1 := by rw [co]; /-> ⊢ (if flen 0 + 0 ≤ 0 then 0 else if 0 = 0 then fco 0 0 else ↑(0 + 1) * co (0 - 1) 0 (0 + 1) - ↑(2 * 0) * co (0 - 1) 0 0 + ↑(0 - 1) * co (0 - 1) 0 (0 - 1)) = 1 -/ simp [a, b]
  simp [fn, poly, rho, a, c, this]
lemma ten_single {T} (h : Numerics.single T = 1) (X) : ten T X = X 0 0 * (X 1 0 * X 2 0) := by
  obtain ⟨a, b, c, -, -, d⟩ := flag h; /-> a : tmax T 0 = 1;  b : tn1 T 0 = 1;  c : tn2 T 0 0 = 1;  d : tco (toff T 0 0) = 1 -/ simp [ten, a, b, c, d]
lemma ten_congr {T} (b : bounded T = 1) {X Y : ℕ → ℕ → ℝ} (h : ∀ a < 3, ∀ i < tmax T a, X a i = Y a i) : ten T X = ten T Y := by
  refine sum_congr rfl fun i hi => ?_
  --> i : ℕ;  hi : i ∈ range (tmax T 0)
  --> ⊢ X 0 i * ∑ j ∈ range (tn1 T i), X 1 j * ∑ k ∈ range (tn2 T i j), tco (toff T i j + k) * X 2 k = Y 0 i * ∑ j ∈ range (tn1 T i), Y 1 j * ∑ k ∈ range (tn2 T i j), tco (toff T i j + k) * Y 2 k
  rw [mem_range] at hi; rw [h 0 (by omega) i hi]; congr 1; refine sum_congr rfl fun j hj => ?_
  --> hi : i < tmax T 0;  j : ℕ;  hj : j ∈ range (tn1 T i)
  --> ⊢ X 1 j * ∑ k ∈ range (tn2 T i j), tco (toff T i j + k) * X 2 k = Y 1 j * ∑ k ∈ range (tn2 T i j), tco (toff T i j + k) * Y 2 k
  obtain ⟨u, v⟩ := flag b i hi j (mem_range.1 hj)
  --> u : j < tmax T 1;  v : tn2 T i j ≤ tmax T 2
  rw [h 1 (by omega) j u]; congr 1; /-> ⊢ ∑ k ∈ range (tn2 T i j), tco (toff T i j + k) * X 2 k = ∑ k ∈ range (tn2 T i j), tco (toff T i j + k) * Y 2 k -/ exact sum_congr rfl fun k hk => by rw [h 2 (by omega) k ((mem_range.1 hk).trans_le v)]

section region
variable (F : Fx) {x : ℕ → ℝ} (hx : Gaps x) {r : ℕ} (hr : r < NR)
include F hx hr

lemma relation {w c : ℕ → ℝ} {b : ℝ} {n : ℕ} {j : ℕ → ℕ} (h : ∀ i < N, w i = b + ∑ v ∈ range n, c v * vmask (rdim r) (j v) (label r i)) :
    ∑ i ∈ range N, w i * x i = b * N + ∑ v ∈ range n, c v * side x r (j v) := by
  rw [sum_congr rfl fun i m => by rw [h i (mem_range.1 m), add_mul, sum_mul], sum_add_distrib, ← mul_sum, hx.2, sum_comm]
  --> ⊢ b * ↑N + ∑ y ∈ range n, ∑ x_1 ∈ range N, c y * vmask (rdim r) (j y) (label r x_1) * x x_1 = …
  simp only [side, mul_sum, mul_assoc]

lemma len_uarc {A a} (hA : A < natom r) (ha : a < 3) :
    len x (aplace r A + tstart (acode r A / 27) a) (tlen (acode r A / 27) a) = uarc x r (aarc r A a) := by
  have h := (flag ((F.atoms r hr A hA).2.2 a ha).1).2.2.2.2.2
  --> h : ∀ i < N, ∑ k ∈ range (tlen (acode r A / 27) a), ind ((aplace r A + tstart (acode r A / 27) a + k) % N) i = umask r (aarc r A a) (label r i)
  rw [uarc, sum_congr rfl fun i m => by rw [← h i (mem_range.1 m), Nat.cast_sum, sum_mul], sum_comm]
  --> ⊢ … = ∑ y ∈ range (tlen (acode r A / 27) a), ∑ x_1 ∈ range N, ↑(ind ((aplace r A + tstart (acode r A / 27) a + y) % N) x_1) * x x_1
  exact sum_congr rfl fun k _ => by simp [ind, Nat.mod_lt _ N_pos]

section cell
open In
variable (hI : ∀ i < nint r, interval r i = 1) {t : ℕ} (hc : cell r t = 1) (hb : ∀ j < 10, low t j ≤ side x r j ∧ side x r j ≤ high t j)
include hI hc hb

def off (x : ℕ → ℝ) (r t v : ℕ) : ℝ := side x r (var r t v) - (high t (var r t v) + low t (var r t v)) / 2
def pole (x : ℕ → ℝ) (r t u : ℕ) : ℝ := sing r (IV r t u) (uarc x r u)

lemma off_le {v} (h : v < 4) : |off x r t v| ≤ rad r t v := by
  obtain ⟨a, b⟩ := hb (var r t v) ((F.charts r hr _ (flag hc).1).1 v h)
  --> a : low t (var r t v) ≤ side x r (var r t v);  b : side x r (var r t v) ≤ high t (var r t v)
  rw [off, rad, abs_le]; /-> ⊢ -((high t (var r t v) - low t (var r t v)) / 2) ≤ side x r (var r t v) - (high t (var r t v) + low t (var r t v)) / 2 ∧ side x r (var r t v) - (high t (var r t v) + low t (var r t v)) / 2 ≤ (high t (var r t v) - low t (var r t v)) / 2 -/ constructor <;> linarith
lemma uarc_eq {u} (hu : u < narc r) : uarc x r u - umid r t u = ∑ v ∈ range 4, eps r t u v * off x r t v := by
  rw [uarc, relation F hx hr ((F.charts r hr _ (flag hc).1).2 u hu)]
  --> ⊢ ebase r (axis t) u * ↑N + ∑ v ∈ range 4, eslope r (axis t) u v * side x r (cvar (rdim r) (axis t) v) - umid r t u = …
  simp only [umid, eps, off, var, mul_sub, sum_sub_distrib]; /-> ⊢ … - (ebase r (axis t) u * ↑N + ∑ v ∈ range 4, eslope r (axis t) u v * ((high t (cvar (rdim r) (axis t) v) + low t (cvar (rdim r) (axis t) v)) / 2)) = ∑ x_1 ∈ range 4, eslope r (axis t) u x_1 * side x r (cvar (rdim r) (axis t) x_1) - ∑ x ∈ range 4, eslope r (axis t) u x * ((high t (cvar (rdim r) (axis t) x) + low t (cvar (rdim r) (axis t) x)) / 2) -/ ring

lemma atom_near {A c} (hA : A < natom r) (c4 : c < 4) (cl : aclass r A c = 1) (hp : hint t c ≤ top (rdim r)) :
    Near (val x (acode r A) (aplace r A) - residue r A * pole x r t (aarc r A 2)) (ev (rdim r) (hint t c) (off x r t) (EM r t A)) (AE r t A c) := by
  obtain ⟨-, -, arcs, fit, -⟩ := flag hc
  --> arcs : ∀ u < narc r, arc r t u = 1;  fit : ∀ A < natom r, fits r t A = 1
  obtain ⟨at', hq, qm, fit⟩ := flag (fit A hA)
  --> at' : AP r t A ≤ top (rdim r);  hq : apat r A (axis t) < NP;  qm : pdim (apat r A (axis t)) = rdim r
  --> fit : ∀ a < 3, AP r t A < iterms (int0 r + AI r t A a) ∧ ∀ v < 4, rad r t v = 0 ∨ eps r t (aarc r A a) v = pvar (apat r A (axis t)) a v
  obtain ⟨bd, sg1, sl⟩ := F.atoms r hr A hA
  --> bd : bounded (acode r A / 27) = 1
  --> sg1 : apole r A ≠ 1 ∨ single (acode r A / 27) = 1 ∧ acode r A % 27 = 0
  --> sl : ∀ a < 3, slot r A a (acode r A / 27) (aarc r A a) = 1 ∧ ∀ i < tmax (acode r A / 27) a, slotfun r A a (acode r A / 27) i = 1
  have ap : hint t c ≤ AP r t A := by unfold AP; /-> ⊢ hint t c ≤ max (max (aclass r A 0 * hint t 0) (aclass r A 1 * hint t 1)) (max (aclass r A 2 * hint t 2) (aclass r A 3 * hint t 3)) -/ interval_cases c <;> simp [cl]
  have U := fun a ha => flag (arcs _ (flag (sl a ha).1).1)
  --> U : ∀ a < 3, IV r t (aarc r A a) < nint r ∧ ilen (int0 r + IV r t (aarc r A a)) = ulen r (aarc r A a) ∧ imid (int0 r + IV r t (aarc r A a)) = umid r t (aarc r A a) ∧ urad r t (aarc r A a) ≤ irad (int0 r + IV r t (aarc r A a)) ∧ (ising (int0 r + IV r t (aarc r A a)) = 0 ∨ test r t (aarc r A a + 1) (hint t 6) (hint t 7) = 1)
  have dl : ∀ a < 3, |uarc x r (aarc r A a) - imid (int0 r + AI r t A a)| ≤ irad (int0 r + AI r t A a) := fun a ha => by
    --> a : ℕ;  ha : a < 3
    --> ⊢ |uarc x r (aarc r A a) - imid (int0 r + AI r t A a)| ≤ irad (int0 r + AI r t A a)
    obtain ⟨-, -, e, l, -⟩ := U a ha
    --> e : imid (int0 r + IV r t (aarc r A a)) = umid r t (aarc r A a)
    --> l : urad r t (aarc r A a) ≤ irad (int0 r + IV r t (aarc r A a))
    rw [AI, e, uarc_eq F hx hr hI hc hb (flag (sl a ha).1).1]; /-> ⊢ |∑ v ∈ range 4, eps r t (aarc r A a) v * off x r t v| ≤ irad (int0 r + IV r t (aarc r A a)) -/ exact (abs_lin fun v h => off_le F hx hr hI hc hb (mem_range.1 h)).trans l
  have dl2 : ∀ a < 3, uarc x r (aarc r A a) - imid (int0 r + AI r t A a) =
      lform (apat r A (axis t)) (off x r t) a := fun a ha => by
    --> a : ℕ;  ha : a < 3
    --> ⊢ uarc x r (aarc r A a) - imid (int0 r + AI r t A a) = lform (apat r A (axis t)) (off x r t) a
    rw [AI, (U a ha).2.2.1, uarc_eq F hx hr hI hc hb (flag (sl a ha).1).1, lform]
    --> ⊢ ∑ v ∈ range 4, eps r t (aarc r A a) v * off x r t v = ∑ v ∈ range 4, pvar (apat r A (axis t)) a v * off x r t v
    refine sum_congr rfl fun v h => ?_
    --> v : ℕ;  h : v ∈ range 4
    --> ⊢ eps r t (aarc r A a) v * off x r t v = pvar (apat r A (axis t)) a v * off x r t v
    rcases (fit a ha).2 v (mem_range.1 h) with z | e
    --> z : rad r t v = 0
    · simp [abs_nonpos_iff.1 (z ▸ off_le F hx hr hI hc hb (mem_range.1 h))]
    --> e : eps r t (aarc r A a) v = pvar (apat r A (axis t)) a v
    · rw [e]
  have V : val x (acode r A) (aplace r A) - residue r A * pole x r t (aarc r A 2) = ten (acode r A / 27) fun a i =>
      fn (tlen (acode r A / 27) a) (order (acode r A) a) (tfun (acode r A / 27) a + i) (uarc x r (aarc r A a)) -
        rho (tfun (acode r A / 27) a + i) * pole x r t (aarc r A a) := by
    unfold residue; split_ifs with p
    --> p : apole r A = 1
    --> ⊢ val x (acode r A) (aplace r A) - rho (tfun (acode r A / 27) 2) * pole x r t (aarc r A 2) = …
    · have s := (sg1.resolve_left (not_not.2 p)).1
      --> s : single (acode r A / 27) = 1
      obtain ⟨-, -, -, a, b, -⟩ := flag s
      --> a : tfun (acode r A / 27) 0 = 0;  b : tfun (acode r A / 27) 1 = 0
      have z := (sg1.resolve_left (not_not.2 p)).2
      --> z : acode r A % 27 = 0
      have o : ∀ a, order (acode r A) a = 0 := fun a => by unfold order; /-> a : ℕ  ⊢ (if a = 0 then acode r A % 3 else if a = 1 then acode r A / 3 % 3 else acode r A / 9 % 3) = 0 -/ split_ifs <;> omega
      simp [val, tval, ten_single s, a, b, o, fn_one F, show rho 0 = 0 by simp [rho, F.funs.2.2.1], len_uarc F hx hr hA (a := 2) (by omega)]
    --> p : ¬apole r A = 1  ⊢ val x (acode r A) (aplace r A) - 0 * pole x r t (aarc r A 2) = …
    · rw [zero_mul, sub_zero, Cert.val, tval]
      --> ⊢ (ten (acode r A / 27) fun a i => fn (tlen (acode r A / 27) a) (order (acode r A) a) (tfun (acode r A / 27) a + i) (len x (aplace r A + tstart (acode r A / 27) a) (tlen (acode r A / 27) a))) = …
      refine ten_congr bd fun a ha i hi => ?_
      --> a : ℕ;  ha : a < 3;  i : ℕ;  hi : i < tmax (acode r A / 27) a
      --> ⊢ fn (tlen (acode r A / 27) a) (order (acode r A) a) (tfun (acode r A / 27) a + i) (len x (aplace r A + tstart (acode r A / 27) a) (tlen (acode r A / 27) a)) = fn (tlen (acode r A / 27) a) (order (acode r A) a) (tfun (acode r A / 27) a + i) (uarc x r (aarc r A a)) - rho (tfun (acode r A / 27) a + i) * pole x r t (aarc r A a)
      simp [len_uarc F hx hr hA ha, (flag ((sl a ha).2 i hi)).2.2.resolve_left p]
  have e2 : ∀ x b c f, T2 r t x b c f = row2 r t x b c * f := fun x b c f => by
    --> hx : Gaps x✝;  hb : ∀ j < 10, low t j ≤ side x✝ r j ∧ side x✝ r j ≤ high t j;  c4 : c✝ < 4
    --> cl : aclass r A c✝ = 1;  hp : hint t c✝ ≤ top (rdim r);  ap : hint t c✝ ≤ AP r t A
    --> dl : ∀ a < 3, |uarc x✝ r (aarc r A a) - imid (int0 r + AI r t A a)| ≤ irad (int0 r + AI r t A a)
    --> dl2 : ∀ a < 3, uarc x✝ r (aarc r A a) - imid (int0 r + AI r t A a) = lform (apat r A (axis t)) (off x✝ r t) a
    --> V : val x✝ (acode r A) (aplace r A) - residue r A * pole x✝ r t (aarc r A 2) = ten (acode r A / 27) fun a i => fn (tlen (acode r A / 27) a) (order (acode r A) a) (tfun (acode r A / 27) a + i) (uarc x✝ r (aarc r A a)) - rho (tfun (acode r A / 27) a + i) * pole x✝ r t (aarc r A a)
    --> x b : ℕ;  f : ℝ  ⊢ T2 r t x b c f = row2 r t x b c * f
    simp only [T2]; split_ifs with h; /-> h : stored r 0 (where2 r x b c) 0 = x ∧ stored r 0 (where2 r x b c) 1 = b ∧ stored r 0 (where2 r x b c) 2 = c  ⊢ L2 r t (where2 r x b c) * f = row2 r t x b c * f -/ exacts [by rw [L2, h.1, h.2.1, h.2.2], rfl]
  have e3 : ∀ A b f, T3 r t A b f = f * t3 r t A (tri b 0) (tri b 1) (tri b 2) := fun A b f => by
    --> hA : A✝ < natom r;  cl : aclass r A✝ c = 1;  at' : AP r t A✝ ≤ top (rdim r)
    --> hq : apat r A✝ (axis t) < NP;  qm : pdim (apat r A✝ (axis t)) = rdim r
    --> fit : ∀ a < 3, AP r t A✝ < iterms (int0 r + AI r t A✝ a) ∧ ∀ v < 4, rad r t v = 0 ∨ eps r t (aarc r A✝ a) v = pvar (apat r A✝ (axis t)) a v
    --> bd : bounded (acode r A✝ / 27) = 1
    --> sg1 : apole r A✝ ≠ 1 ∨ single (acode r A✝ / 27) = 1 ∧ acode r A✝ % 27 = 0
    --> sl : ∀ a < 3, slot r A✝ a (acode r A✝ / 27) (aarc r A✝ a) = 1 ∧ ∀ i < tmax (acode r A✝ / 27) a, slotfun r A✝ a (acode r A✝ / 27) i = 1
    --> ap : hint t c ≤ AP r t A✝
    --> U : ∀ a < 3, IV r t (aarc r A✝ a) < nint r ∧ ilen (int0 r + IV r t (aarc r A✝ a)) = ulen r (aarc r A✝ a) ∧ imid (int0 r + IV r t (aarc r A✝ a)) = umid r t (aarc r A✝ a) ∧ urad r t (aarc r A✝ a) ≤ irad (int0 r + IV r t (aarc r A✝ a)) ∧ (ising (int0 r + IV r t (aarc r A✝ a)) = 0 ∨ test r t (aarc r A✝ a + 1) (hint t 6) (hint t 7) = 1)
    --> dl : ∀ a < 3, |uarc x r (aarc r A✝ a) - imid (int0 r + AI r t A✝ a)| ≤ irad (int0 r + AI r t A✝ a)
    --> dl2 : ∀ a < 3, uarc x r (aarc r A✝ a) - imid (int0 r + AI r t A✝ a) = lform (apat r A✝ (axis t)) (off x r t) a
    --> V : val x (acode r A✝) (aplace r A✝) - residue r A✝ * pole x r t (aarc r A✝ 2) = ten (acode r A✝ / 27) fun a i => fn (tlen (acode r A✝ / 27) a) (order (acode r A✝) a) (tfun (acode r A✝ / 27) a + i) (uarc x r (aarc r A✝ a)) - rho (tfun (acode r A✝ / 27) a + i) * pole x r t (aarc r A✝ a)
    --> b : ℕ;  f : ℝ  ⊢ T3 r t A b f = f * t3 r t A (tri b 0) (tri b 1) (tri b 2)
    simp only [T3]; split_ifs with h; /-> h : stored r 1 (where3 r A b) 0 = A ∧ stored r 1 (where3 r A b) 1 = b  ⊢ f * L3 r t (where3 r A b) = f * t3 r t A (tri b 0) (tri b 1) (tri b 2) -/ exacts [by rw [L3, h.1, h.2], rfl]
  rw [V, AE, if_pos cl]; simp only [ten, aerror, RP, e2]
  have R := F.rows r hr A hA
  --> R : ∀ i < tmax (acode r A / 27) 0, rowatom r (arow r A + i) = A ∧ ∀ j < tn1 (acode r A / 27) i, parent r (subrow r (arow r A + i) + j) = arow r A + i
  --> ⊢ (long)
  refine Near.le (Near.to (near_tensor (n := hint t c + 1) (fun i j k => tco (toff (acode r A / 27) i j + k))
    (fun a i => fn (tlen (acode r A / 27) a) (order (acode r A) a) (tfun (acode r A / 27) a + i) (uarc x r (aarc r A a)) -
        rho (tfun (acode r A / 27) a + i) * pole x r t (aarc r A a))
    (fun a i => FC r (AI r t A a) (afun r A a + i)) (fun a i => TL r (AI r t A a) (afun r A a + i))
    (fun a => uarc x r (aarc r A a) - imid (int0 r + AI r t A a)) (fun a => irad (int0 r + AI r t A a)) (tmax (acode r A / 27)) dl rfl (flag bd) ?_
    (fun i j => T1 r t (subrow r (arow r A + i) + j)) (fun i => row2 r t (arow r A + i)) ?_ ?_) ?_) (add_le_add le_rfl ?_)
  --> ⊢ ∀ a < 3, ∀ i < tmax (acode r A / 27) a, ∀ k ≤ hint t c + 1, Near (fn (tlen (acode r A / 27) a) (order (acode r A) a) (tfun (acode r A / 27) a + i) (uarc x r (aarc r A a)) - rho (tfun (acode r A / 27) a + i) * pole x r t (aarc r A a)) (∑ c ∈ range k, FC r (AI r t A a) (afun r A a + i) c * (uarc x r (aarc r A a) - imid (int0 r + AI r t A a)) ^ c) (TL r (AI r t A a) (afun r A a + i) k)
  · intro a ha i hi k hk
    --> a : ℕ;  ha : a < 3;  i : ℕ;  hi : i < tmax (acode r A / 27) a;  k : ℕ;  hk : k ≤ hint t c + 1
    obtain ⟨-, e1, l0, l1, nf, -⟩ := flag (sl a ha).1
    --> e1 : ulen r (aarc r A a) = tlen (acode r A / 27) a;  l0 : 0 < tlen (acode r A / 27) a
    --> l1 : tlen (acode r A / 27) a ≤ N
    --> nf : afun r A a + tmax (acode r A / 27) a ≤ nfun r (tlen (acode r A / 27) a)
    obtain ⟨e2, e3, -⟩ := flag ((sl a ha).2 i hi)
    --> e2 : lfun r (tlen (acode r A / 27) a) (afun r A a + i) = tfun (acode r A / 27) a + i
    --> e3 : lorder r (tlen (acode r A / 27) a) (afun r A a + i) = order (acode r A) a
    have e : ilen (int0 r + AI r t A a) = tlen (acode r A / 27) a := (U a ha).2.1.trans e1
    have := fn_near (i := AI r t A a) (hI _ (U a ha).1) (len_uarc F hx hr hA ha ▸ hx.len_pos _ l0) (len_uarc F hx hr hA ha ▸ hx.len_le _ l1) (dl a ha)
      (f := afun r A a + i) (n := k) (by rw [e]; omega) (by have := (fit a ha).1; /-> this : AP r t A < iterms (int0 r + AI r t A a)  ⊢ k ≤ iterms (int0 r + AI r t A a) -/ omega)
    rwa [e, e2, e3] at this
  --> ⊢ ∀ i < tmax (acode r A / 27) 0, ∀ j < tn1 (acode r A / 27) i, ∀ c_1 < hint t c + 1, T1 r t (subrow r (arow r A + i) + j) c_1 = ∑ k ∈ range (tn2 (acode r A / 27) i j), tco (toff (acode r A / 27) i j + k) * FC r (AI r t A 2) (afun r A 2 + k) c_1
  · intro i hi j hj k hk
    --> i : ℕ;  hi : i < tmax (acode r A / 27) 0;  j : ℕ;  hj : j < tn1 (acode r A / 27) i;  k : ℕ
    --> hk : k < hint t c + 1
    --> ⊢ T1 r t (subrow r (arow r A + i) + j) k = ∑ k_1 ∈ range (tn2 (acode r A / 27) i j), tco (toff (acode r A / 27) i j + k_1) * FC r (AI r t A 2) (afun r A 2 + k_1) k
    simp only [T1, (R i hi).2 j hj, (R i hi).1, Nat.add_sub_cancel_left, t1, if_pos (show k ≤ AP r t A by omega)]
  --> ⊢ ∀ i < tmax (acode r A / 27) 0, ∀ (b c_1 : ℕ), b + c_1 < hint t c + 1 → row2 r t (arow r A + i) b c_1 = ∑ j ∈ range (tn1 (acode r A / 27) i), T1 r t (subrow r (arow r A + i) + j) c_1 * FC r (AI r t A 1) (afun r A 1 + j) b
  · intro i hi b k hk
    --> i : ℕ;  hi : i < tmax (acode r A / 27) 0;  b k : ℕ;  hk : b + k < hint t c + 1
    --> ⊢ row2 r t (arow r A + i) b k = ∑ j ∈ range (tn1 (acode r A / 27) i), T1 r t (subrow r (arow r A + i) + j) k * …
    simp only [row2, (R i hi).1, Nat.add_sub_cancel_left, t2, if_pos (show b + k ≤ AP r t A by omega)]
  · rw [ev, sum_congr rfl fun g h => by rw [EM, if_pos ((mem_range.1 h).trans_le (first_mono F (F.roots r hr).1 at' ap))]]
    simp only [atom, e3]
    refine (embed_eq F (F.roots r hr).1 hp hq qm (off x r t) (t3 r t A)).trans (sum_congr rfl fun k hk => ?_)
    --> k : ℕ;  hk : k ∈ range (hint t c + 1)  ⊢ (long)
    rw [mul_sum]; refine sum_congr rfl fun b hb => ?_
    --> b : ℕ;  hb : b ∈ range (hint t c + 1 - k)  ⊢ (long)
    rw [mul_sum, mul_sum]; refine sum_congr rfl fun a ha => ?_
    --> a : ℕ;  ha : a ∈ range (hint t c + 1 - k - b)  ⊢ (long)
    rw [mem_range] at ha
    --> ha : a < hint t c + 1 - k - b  ⊢ (long)
    simp only [t3, e2, if_pos (show a + b + k ≤ AP r t A by omega), dl2 0 (by omega), dl2 1 (by omega), dl2 2 (by omega)]
    ring
  · have p := fun a ha k => pow_nonneg ((abs_nonneg _).trans (dl a ha)) k
    --> p : ∀ a < 3, ∀ (k : ℕ), 0 ≤ irad (int0 r + AI r t A a) ^ k  ⊢ (long)
    split_ifs with z
    --> z : tlen (acode r A / 27) 0 = N ∧ (∑ i ∈ range (tmax (acode r A / 27) 0), ∑ k ∈ range (hint t c + 1), if TL r (AI r t A 0) (afun r A 0 + i) (k + 1) ≤ 0 then 0 else 1) = 0
    --> ⊢ ∑ c_1 ∈ range (hint t c + 1), irad (int0 r + AI r t A 2) ^ c_1 * ∑ b ∈ range (hint t c + 1 - c_1), irad (int0 r + AI r t A 1) ^ b * ∑ i ∈ range (tmax (acode r A / 27) 0), |row2 r t (arow r A + i) b c_1| * TL r (AI r t A 0) (afun r A 0 + i) (hint t c + 1 - c_1 - b) ≤ 0
    · refine sum_nonpos fun k _ => mul_nonpos_of_nonneg_of_nonpos (p 2 (by omega) _) (sum_nonpos fun b hb =>
        mul_nonpos_of_nonneg_of_nonpos (p 1 (by omega) _) (sum_nonpos fun i hi => mul_nonpos_of_nonneg_of_nonpos (abs_nonneg _) ?_))
      --> k : ℕ;  x✝ : k ∈ range (hint t c + 1);  b : ℕ;  hb : b ∈ range (hint t c + 1 - k);  i : ℕ
      --> hi : i ∈ range (tmax (acode r A / 27) 0)
      --> ⊢ TL r (AI r t A 0) (afun r A 0 + i) (hint t c + 1 - k - b) ≤ 0
      rw [mem_range] at hb
      --> hb : b < hint t c + 1 - k
      have := sum_eq_zero_iff.1 (sum_eq_zero_iff.1 z.2 i hi) (hint t c - k - b) (mem_range.2 (by omega))
      --> this : (if TL r (AI r t A 0) (afun r A 0 + i) (hint t c - k - b + 1) ≤ 0 then 0 else 1) = 0
      rw [show hint t c + 1 - k - b = hint t c - k - b + 1 by omega]; /-> ⊢ TL r (AI r t A 0) (afun r A 0 + i) (hint t c - k - b + 1) ≤ 0 -/ simpa using this
    --> z : ¬(tlen (acode r A / 27) 0 = N ∧ (∑ i ∈ range (tmax (acode r A / 27) 0), ∑ k ∈ range (hint t c + 1), if TL r (AI r t A 0) (afun r A 0 + i) (k + 1) ≤ 0 then 0 else 1) = 0)
    --> ⊢ (long)
    · exact sum_le_sum fun k _ => mul_le_mul_of_nonneg_left (sum_le_sum fun b _ => mul_le_mul_of_nonneg_left (sum_le_sum fun i _ => by
        --> k : ℕ;  x✝² : k ∈ range (hint t c + 1);  b : ℕ;  x✝¹ : b ∈ range (hint t c + 1 - k);  i : ℕ
        --> x✝ : i ∈ range (tmax (acode r A / 27) 0)
        --> ⊢ |row2 r t (arow r A + i) b k| * TL r (AI r t A 0) (afun r A 0 + i) (hint t c + 1 - k - b) ≤ |row2 r t (arow r A + i) b k * TL r (AI r t A 0) (afun r A 0 + i) (hint t c + 1 - k - b)|
        rw [abs_mul]; exact mul_le_mul_of_nonneg_left (le_abs_self _) (abs_nonneg _)) (p 1 (by omega) _)) (p 2 (by omega) _)

lemma test_sound {w p k} (h : test r t w p k = 1) (c : ℕ → ℕ → ℝ) (e V : ℕ → ℝ)
    (ec : ∀ j a, (if w = 0 then In.product r t j a else RES r j (w - 1) * G r t (2 * j + 1) a) = c j a)
    (ee : ∀ j, (if w = 0 then perror r t j else |RES r j (w - 1)| * In.GE r t (2 * j + 1)) = e j)
    (n : ∀ j < nprod r, Near (V j) (ev (rdim r) (PO r t j) (off x r t) (c j)) (e j)) : 0 ≤ rsign r * ∑ j ∈ range (nprod r), V j := by
  obtain ⟨-, hP, -, -, sp, -⟩ := flag hc
  --> hP : hint t 9 ≤ top (rdim r);  sp : ∀ j < nprod r, sparse r t j = 1
  obtain ⟨v, h⟩ := flag h
  --> v : (if p ≤ hint t 9 ∧ ∀ v < 4, K r t w p k v < NK ∧ span r t w p k v 0 ≤ kpowers (K r t w p k v) ∧ ∀ j < kcount (K r t w p k v), kvec (K r t w p k v) j 0 = 1 then 1 else 0) = 1
  obtain ⟨hp, hK⟩ := flag v
  --> hp : p ≤ hint t 9
  --> hK : ∀ v < 4, K r t w p k v < NK ∧ span r t w p k v 0 ≤ kpowers (K r t w p k v) ∧ ∀ j < kcount (K r t w p k v), kvec (K r t w p k v) j 0 = 1
  obtain ⟨hm, s1, -⟩ := F.roots r hr
  --> hm : rdim r < 5;  s1 : |rsign r| = 1
  have n := Near.sum fun j hj => n j (mem_range.1 hj)
  --> n : Near (∑ i ∈ range (nprod r), V i) (∑ i ∈ range (nprod r), ev (rdim r) (PO r t i) (off x r t) (c i)) (∑ i ∈ range (nprod r), e i)
  have O := fun v h => off_le F hx hr hI hc hb (v := v) h
  --> O : ∀ v < 4, |off x r t v| ≤ rad r t v
  have P := positive F hm hP hp (t := fun v => off x r t v / rad r t v) (C := C r t w p k) (K := K r t w p k)
    (fun v h => by rw [abs_div]; exact div_le_one_of_le₀ ((O v h).trans (le_abs_self _)) (abs_nonneg _)) n.nn hK
    fun j3 h3 j2 h2 j1 h1 j0 h0 => by
      --> j3 : ℕ;  h3 : j3 < kcount (K r t w p k 3);  j2 : ℕ;  h2 : j2 < kcount (K r t w p k 2);  j1 : ℕ
      --> h1 : j1 < kcount (K r t w p k 1);  j0 : ℕ;  h0 : j0 < kcount (K r t w p k 0)
      --> ⊢ 1.001 * (∑ i ∈ range (nprod r), e i + ∑ a ∈ range (first (rdim r) (hint t 9 + 1)), |C r t w p k a| * if a < first (rdim r) (p + 1) then 1e-7 else 1) ≤ ∑ g ∈ range (first (rdim r) (p + 1)), kvec (K r t w p k 0) j0 (ex (rdim r) g 0) * (kvec (K r t w p k 1) j1 (ex (rdim r) g 1) * (kvec (K r t w p k 2) j2 (ex (rdim r) g 2) * (kvec (K r t w p k 3) j3 (ex (rdim r) g 3) * C r t w p k g)))
      obtain ⟨k1, k2, k3⟩ := hK 0 (by omega)
      --> k1 : K r t w p k 0 < NK;  k2 : span r t w p k 0 0 ≤ kpowers (K r t w p k 0)
      --> k3 : ∀ j < kcount (K r t w p k 0), kvec (K r t w p k 0) j 0 = 1
      have := (h j3 h3 j2 h2 j1 h1).symm.elim (fun h => h j0 h0) fun h => h.trans (sum_le_sum fun a ha => by
        --> h : 1.001 * ((∑ j ∈ range (nprod r), if w = 0 then perror r t j else |RES r j (w - 1)| * GE r t (2 * j + 1)) + ∑ a ∈ range (first (rdim r) (hint t 9 + 1)), |C r t w p k a| * if a < first (rdim r) (p + 1) then 1e-7 else 1) ≤ ∑ a ∈ range (span r t w p k 0 0), if a = 0 then S1 r t w p k j3 j2 j1 a else -(kmax (K r t w p k 0) a * |S1 r t w p k j3 j2 j1 a|)
        --> a : ℕ;  ha : a ∈ range (span r t w p k 0 0)
        --> ⊢ (if a = 0 then S1 r t w p k j3 j2 j1 a else -(kmax (K r t w p k 0) a * |S1 r t w p k j3 j2 j1 a|)) ≤ kvec (K r t w p k 0) j0 a * S1 r t w p k j3 j2 j1 a
        split_ifs with z
        --> z : a = 0  ⊢ S1 r t w p k j3 j2 j1 a ≤ kvec (K r t w p k 0) j0 a * S1 r t w p k j3 j2 j1 a
        · rw [z, k3 j0 h0, one_mul]
        --> z : ¬a = 0
        --> ⊢ -(kmax (K r t w p k 0) a * |S1 r t w p k j3 j2 j1 a|) ≤ kvec (K r t w p k 0) j0 a * S1 r t w p k j3 j2 j1 a
        · exact (abs_le.1 (abs_mul_le (F.kmax _ k1 j0 h0 a ((mem_range.1 ha).trans_le k2)) le_rfl)).1)
      --> this : 1.001 * ((∑ j ∈ range (nprod r), if w = 0 then perror r t j else |RES r j (w - 1)| * GE r t (2 * j + 1)) + ∑ a ∈ range (first (rdim r) (hint t 9 + 1)), |C r t w p k a| * if a < first (rdim r) (p + 1) then 1e-7 else 1) ≤ ∑ a ∈ range (span r t w p k 0 0), kvec (K r t w p k 0) j0 a * S1 r t w p k j3 j2 j1 a
      simp only [ee] at this
      --> this : 1.001 * (∑ x ∈ range (nprod r), e x + …) ≤ …
      refine this.trans_eq ?_
      --> ⊢ ∑ a ∈ range (span r t w p k 0 0), kvec (K r t w p k 0) j0 a * S1 r t w p k j3 j2 j1 a = …
      rw [← unrank F hm (hp.trans hP) fun a b c d g => kvec (K r t w p k 0) j0 a * (kvec (K r t w p k 1) j1 b *
        (kvec (K r t w p k 2) j2 c * (kvec (K r t w p k 3) j3 d * C r t w p k g)))]
      --> ⊢ … = ∑ a ∈ range (min (cap (rdim r) 0) (p + 1 - 0)), ∑ b ∈ range (min (cap (rdim r) 1) (p + 1 - a)), ∑ c ∈ range (min (cap (rdim r) 2) (p + 1 - (a + b))), ∑ d ∈ range (min (cap (rdim r) 3) (p + 1 - (a + b + c))), kvec (K r t w p k 0) j0 a * (kvec (K r t w p k 1) j1 b * (kvec (K r t w p k 2) j2 c * (kvec (K r t w p k 3) j3 d * C r t w p k (rank (rdim r) a b c d))))
      simp only [S1, S2, S3, span, mul_sum]
  --> P : ∑ i ∈ range (nprod r), e i ≤ ev (rdim r) (hint t 9) (fun v => off x r t v / rad r t v) (C r t w p k)
  have E : ev (rdim r) (hint t 9) (fun v => off x r t v / rad r t v) (C r t w p k) =
      rsign r * ∑ j ∈ range (nprod r), ev (rdim r) (PO r t j) (off x r t) (c j) := by
    have W : ∀ a, WT r t a * mon (rdim r) (fun v => off x r t v / rad r t v) a = mon (rdim r) (off x r t) a := fun a => by
      --> a : ℕ  ⊢ WT r t a * mon (rdim r) (fun v => off x r t v / rad r t v) a = mon (rdim r) (off x r t) a
      simp only [WT, WP, mon, ← prod_mul_distrib, ← mul_pow]
      --> ⊢ ∏ x_1 ∈ range 4, (rad r t x_1 * (off x r t x_1 / rad r t x_1)) ^ ex (rdim r) a x_1 = ∏ v ∈ range 4, off x r t v ^ ex (rdim r) a v
      exact prod_congr rfl fun v h => by rw [mul_div_cancel_of_imp' fun z => abs_nonpos_iff.1 (z ▸ O v (mem_range.1 h))]
    simp only [ev, C, ec, mul_assoc, W, ← mul_sum, sum_mul]; rw [sum_comm]
    --> ⊢ rsign r * ∑ y ∈ range (nprod r), ∑ x_1 ∈ range (first (rdim r) (hint t 9 + 1)), (if x_1 < first (rdim r) (PO r t y + 1) then c y x_1 else 0) * mon (rdim r) (off x r t) x_1 = rsign r * ∑ j ∈ range (nprod r), ∑ a ∈ range (first (rdim r) (PO r t j + 1)), c j a * mon (rdim r) (off x r t) a
    congr 1; refine sum_congr rfl fun j hj => ?_
    --> j : ℕ;  hj : j ∈ range (nprod r)
    --> ⊢ ∑ x_1 ∈ …, (if x_1 < first (rdim r) (PO r t j + 1) then c j x_1 else 0) * mon (rdim r) (off x r t) x_1 = …
    simp only [ite_mul, zero_mul, ← sum_filter]; congr 1; ext a
    --> a : ℕ  ⊢ a ∈ {a ∈ … | a < first (rdim r) (PO r t j + 1)} ↔ a ∈ …
    have := first_mono F hm hP (flag (sp j (mem_range.1 hj))).1
    --> this : first (rdim r) (PO r t j + 1) ≤ first (rdim r) (hint t 9 + 1)
    simp; /-> ⊢ a < first (rdim r) (PO r t j + 1) → a < first (rdim r) (hint t 9 + 1) -/ omega
  have := (abs_le.1 (n.mul s1.le)).1
  --> this : -(1 * ∑ i ∈ range (nprod r), e i) ≤ rsign r * ∑ i ∈ range (nprod r), V i - rsign r * ∑ i ∈ range (nprod r), ev (rdim r) (PO r t i) (off x r t) (c i)
  linarith

lemma cell_sound : 0 ≤ rsign r * share x r := by
  obtain ⟨-, hP, arcs, -, sp, main⟩ := flag hc
  --> hP : hint t 9 ≤ top (rdim r);  arcs : ∀ u < narc r, arc r t u = 1
  --> sp : ∀ j < nprod r, sparse r t j = 1;  main : test r t 0 (hint t 4) (hint t 5) = 1
  have hm := (F.roots r hr).1
  --> hm : rdim r < 5
  have Gn : ∀ g < 2 * nprod r, Near (grp x r g - ∑ e ∈ range (gcount r g), gco (goff r g + e) * residue r (gatom (goff r g + e)) *
      pole x r t (aarc r (gatom (goff r g + e)) 2)) (ev (rdim r) (PO r t (g / 2)) (off x r t) (G r t g)) (In.GE r t g) := fun g hg => by
    --> g : ℕ;  hg : g < 2 * nprod r
    --> ⊢ Near (grp x r g - ∑ e ∈ range (gcount r g), gco (goff r g + e) * residue r (gatom (goff r g + e)) * pole x r t (aarc r (gatom (goff r g + e)) 2)) (ev (rdim r) (PO r t (g / 2)) (off x r t) (G r t g)) (GE r t g)
    obtain ⟨a, -, -, b⟩ := flag (sp (g / 2) (by omega))
    --> a : PO r t (g / 2) ≤ hint t 9;  b : pclass r (g / 2) < 4
    have Q := fun e he => F.groups r hr g hg e (mem_range.1 he)
    --> Q : ∀ e ∈ range (gcount r g), gatom (goff r g + e) < natom r ∧ aclass r (gatom (goff r g + e)) (pclass r (g / 2)) = 1 ∧ (g % 2 = 0 ∨ apole r (gatom (goff r g + e)) ≠ 1)
    refine (Near.sum fun e he => (atom_near F hx hr hI hc hb (Q e he).1 b (Q e he).2.1 (a.trans hP)).mul le_rfl).eq ?_
    --> ⊢ grp x r g - … - ev (rdim r) (PO r t (g / 2)) (off x r t) (G r t g) = ∑ i ∈ range (gcount r g), gco (goff r g + i) * (val x (acode r (gatom (goff r g + i))) (aplace r (gatom (goff r g + i))) - residue r (gatom (goff r g + i)) * pole x r t (aarc r (gatom (goff r g + i)) 2)) - ∑ i ∈ range (gcount r g), gco (goff r g + i) * ev (rdim r) (hint t (pclass r (g / 2))) (off x r t) (EM r t (gatom (goff r g + i)))
    congr 1
    --> ⊢ grp x r g - ∑ e ∈ range (gcount r g), gco (goff r g + e) * residue r (gatom (goff r g + e)) * pole x r t (aarc r (gatom (goff r g + e)) 2) = ∑ i ∈ range (gcount r g), gco (goff r g + i) * (val x (acode r (gatom (goff r g + i))) (aplace r (gatom (goff r g + i))) - residue r (gatom (goff r g + i)) * pole x r t (aarc r (gatom (goff r g + i)) 2))
    · simp only [grp, mul_sub, sum_sub_distrib, mul_assoc]
    --> ⊢ ev (rdim r) (PO r t (g / 2)) (off x r t) (G r t g) = ∑ i ∈ range (gcount r g), gco (goff r g + i) * ev (rdim r) (hint t (pclass r (g / 2))) (off x r t) (EM r t (gatom (goff r g + i)))
    · simp only [ev, mul_sum]; rw [sum_comm]
      --> ⊢ ∑ a ∈ range (first (rdim r) (PO r t (g / 2) + 1)), G r t g a * mon (rdim r) (off x r t) a = ∑ y ∈ range (first (rdim r) (hint t (pclass r (g / 2)) + 1)), ∑ x_1 ∈ range (gcount r g), gco (goff r g + x_1) * (EM r t (gatom (goff r g + x_1)) y * mon (rdim r) (off x r t) y)
      exact sum_congr rfl fun a h => by simp only [G, term_eq, if_pos (show a < first (rdim r) (PO r t (g / 2) + 1) from mem_range.1 h), sum_mul, mul_assoc]
  have d0 : ∀ j, 2 * j / 2 = j := by omega
  have d1 : ∀ j, (2 * j + 1) / 2 = j := by omega
  have Wn : ∀ j < nprod r, Near (grp x r (2 * j + 1)) (ev (rdim r) (PO r t j) (off x r t) (G r t (2 * j + 1))) (In.GE r t (2 * j + 1)) := fun j hj => by
    --> j : ℕ;  hj : j < nprod r
    --> ⊢ Near (grp x r (2 * j + 1)) (ev (rdim r) (PO r t j) (off x r t) (G r t (2 * j + 1))) (GE r t (2 * j + 1))
    have := Gn (2 * j + 1) (by omega)
    --> this : Near (grp x r (2 * j + 1) - ∑ e ∈ range (gcount r (2 * j + 1)), gco (goff r (2 * j + 1) + e) * residue r (gatom (goff r (2 * j + 1) + e)) * pole x r t (aarc r (gatom (goff r (2 * j + 1) + e)) 2)) (ev (rdim r) (PO r t ((2 * j + 1) / 2)) (off x r t) (G r t (2 * j + 1))) (GE r t (2 * j + 1))
    rwa [sum_eq_zero fun e he => by simp [residue, (F.groups r hr (2 * j + 1) (by omega) e (mem_range.1 he)).2.2.resolve_left (by omega)], sub_zero, d1] at this
  have Un : ∀ j < nprod r, Near (grp x r (2 * j) - ∑ u ∈ range (narc r), RES r j u * pole x r t u)
      (ev (rdim r) (PO r t j) (off x r t) (G r t (2 * j))) (In.GE r t (2 * j)) := fun j hj => by
    --> j : ℕ;  hj : j < nprod r
    --> ⊢ Near (grp x r (2 * j) - ∑ u ∈ range (narc r), RES r j u * pole x r t u) (ev (rdim r) (PO r t j) (off x r t) (G r t (2 * j))) (GE r t (2 * j))
    refine (Gn (2 * j) (by omega)).eq ?_
    --> ⊢ grp x r (2 * j) - … - ev (rdim r) (PO r t j) (off x r t) (G r t (2 * j)) = grp x r (2 * j) - ∑ e ∈ range (gcount r (2 * j)), gco (goff r (2 * j) + e) * residue r (gatom (goff r (2 * j) + e)) * pole x r t (aarc r (gatom (goff r (2 * j) + e)) 2) - ev (rdim r) (PO r t (2 * j / 2)) (off x r t) (G r t (2 * j))
    rw [d0]; congr 2; simp only [RES, sum_mul]; rw [sum_comm]
    --> ⊢ ∑ y ∈ range (gcount r (2 * j)), ∑ x_1 ∈ range (narc r), (if aarc r (gatom (goff r (2 * j) + y)) 2 = x_1 then gco (goff r (2 * j) + y) * residue r (gatom (goff r (2 * j) + y)) else 0) * pole x r t x_1 = …
    refine sum_congr rfl fun e he => ?_
    --> e : ℕ;  he : e ∈ range (gcount r (2 * j))
    --> ⊢ ∑ x_1 ∈ range (narc r), (if aarc r (gatom (goff r (2 * j) + e)) 2 = x_1 then … else 0) * pole x r t x_1 = gco (goff r (2 * j) + e) * residue r (gatom (goff r (2 * j) + e)) * …
    simp [(flag ((F.atoms r hr _ (F.groups r hr (2 * j) (by omega) e (mem_range.1 he)).1).2.2 2 (by omega)).1).1]
  have a := test_sound F hx hr hI hc hb main (In.product r t) (perror r t)
    (fun j => (grp x r (2 * j) - ∑ u ∈ range (narc r), RES r j u * pole x r t u) * grp x r (2 * j + 1)) (by simp) (by simp) fun j hj => by
      --> j : ℕ;  hj : j < nprod r
      --> ⊢ Near ((grp x r (2 * j) - ∑ u ∈ range (narc r), RES r j u * pole x r t u) * grp x r (2 * j + 1)) (ev (rdim r) (PO r t j) (off x r t) (product r t j)) (perror r t j)
      obtain ⟨a, b, c, -⟩ := flag (sp j hj)
      --> a : PO r t j ≤ hint t 9;  b : pkind r j (axis t) < kinds (rdim r)
      --> c : ∀ a < first (rdim r) (PO r t j + 1), allowed (rdim r) (pkind r j (axis t)) a = 1 ∨ G r t (2 * j) a = 0
      exact near_product F hm (a.trans hP) b (w := WT r t) (NA := GN r t (2 * j)) (NB := GN r t (2 * j + 1)) c
        (fun a => by rw [mon, abs_prod]; /-> a : ℕ  ⊢ ∏ x_1 ∈ range 4, |off x r t x_1 ^ ex (rdim r) a x_1| ≤ WT r t a -/ exact prod_le_prod (fun _ _ => abs_nonneg _) fun v h => abs_pow_le (off_le F hx hr hI hc hb (mem_range.1 h)) _)
        (Un j hj) (Wn j hj) (fun d h => by rw [GN, d0, if_pos h]) (fun d h => by rw [GN, d1, if_pos h])
  --> a : 0 ≤ rsign r * ∑ j ∈ range (nprod r), (grp x r (2 * j) - ∑ u ∈ range (narc r), RES r j u * pole x r t u) * grp x r (2 * j + 1)
  have b : 0 ≤ ∑ u ∈ range (narc r), pole x r t u * (rsign r * ∑ j ∈ range (nprod r), RES r j u * grp x r (2 * j + 1)) := sum_nonneg fun u hu => by
    --> u : ℕ;  hu : u ∈ range (narc r)
    --> ⊢ 0 ≤ pole x r t u * (rsign r * ∑ j ∈ range (nprod r), RES r j u * grp x r (2 * j + 1))
    rcases (flag (arcs u (mem_range.1 hu))).2.2.2.2 with z | h
    --> z : ising (int0 r + IV r t u) = 0
    · simp [pole, sing, z]
    --> h : test r t (u + 1) (hint t 6) (hint t 7) = 1
    exact mul_nonneg (by unfold pole sing; positivity) (test_sound F hx hr hI hc hb h (fun j a => RES r j u * G r t (2 * j + 1) a)
      (fun j => |RES r j u| * In.GE r t (2 * j + 1)) _ (by simp) (by simp) fun j hj => ((Wn j hj).mul le_rfl).to (by simp only [ev, mul_sum, mul_assoc]))
  refine (add_nonneg a b).trans_eq ?_
  --> ⊢ rsign r * ∑ j ∈ range (nprod r), (grp x r (2 * j) - ∑ u ∈ range (narc r), RES r j u * pole x r t u) * grp x r (2 * j + 1) + ∑ u ∈ range (narc r), pole x r t u * (rsign r * ∑ j ∈ range (nprod r), RES r j u * grp x r (2 * j + 1)) = rsign r * share x r
  simp only [share, mul_sum]; rw [sum_comm, ← sum_add_distrib]
  --> ⊢ ∑ x_1 ∈ range (nprod r), (rsign r * ((grp x r (2 * x_1) - ∑ u ∈ range (narc r), RES r x_1 u * pole x r t u) * grp x r (2 * x_1 + 1)) + ∑ x_2 ∈ range (narc r), pole x r t x_2 * (rsign r * (RES r x_1 x_2 * grp x r (2 * x_1 + 1)))) = ∑ i ∈ range (nprod r), rsign r * (grp x r (2 * i) * grp x r (2 * i + 1))
  refine sum_congr rfl fun j _ => ?_
  --> j : ℕ;  x✝ : j ∈ range (nprod r)
  --> ⊢ rsign r * ((grp x r (2 * j) - ∑ u ∈ range (narc r), RES r j u * pole x r t u) * grp x r (2 * j + 1)) + ∑ x_1 ∈ range (narc r), pole x r t x_1 * (rsign r * (RES r j x_1 * grp x r (2 * j + 1))) = rsign r * (grp x r (2 * j) * grp x r (2 * j + 1))
  rw [sub_mul, mul_sub, sub_add, sub_eq_self, sum_mul, mul_sum, sub_eq_zero]; /-> ⊢ ∑ i ∈ range (narc r), rsign r * (RES r j i * pole x r t i * grp x r (2 * j + 1)) = … -/ exact sum_congr rfl fun _ _ => by ring
end cell

theorem half_sound (ns : skipped r ≠ 1) (hh : side x r (half r 0) ≤ side x r (half r 1)) : 0 ≤ rsign r * share x r := by
  have h := F.regions (r / 49) (by omega) (r % 49 / 7) (by omega) (r % 7) (by omega)
  --> h : NR ≤ 49 * (r / 49) + 7 * (r % 49 / 7) + r % 7 ∨ skipped (49 * (r / 49) + 7 * (r % 49 / 7) + r % 7) = 1 ∨ region (49 * (r / 49) + 7 * (r % 49 / 7) + r % 7) = 1
  rw [show 49 * (r / 49) + 7 * (r % 49 / 7) + r % 7 = r by omega, region_eq] at h
  --> h : NR ≤ r ∨ skipped r = 1 ∨ In.region r = 1
  obtain ⟨hI, hc⟩ := flag ((h.resolve_left (by omega)).resolve_left ns)
  --> hI : ∀ i < nint r, In.interval r i = 1
  --> hc : ∀ t < nnode r, kid (node0 r + t) 0 ≠ 0 ∨ (∑ j ∈ range 10, if high (node0 r + t) j < low (node0 r + t) j then 1 else 0) ≠ 0 ∨ In.cell r (node0 r + t) = 1
  obtain ⟨-, -, n0, root⟩ := F.roots r hr
  --> n0 : 0 < nnode r
  --> root : ∀ j < 10, ∀ i < N, low (node0 r) j ≤ ↑N * vmask (rdim r) j (label r i) ∧ ↑N * vmask (rdim r) j (label r i) ≤ high (node0 r) j
  suffices ∀ n, ∀ t < nnode r, nnode r ≤ t + n → (∀ j < 10, low (node0 r + t) j ≤ side x r j ∧ side x r j ≤ high (node0 r + t) j) → 0 ≤ rsign r * share x r by
    --> this : ∀ (n t : ℕ), t < nnode r → nnode r ≤ t + n → (∀ j < 10, low (node0 r + t) j ≤ side x r j ∧ side x r j ≤ high (node0 r + t) j) → 0 ≤ rsign r * share x r
    have N0 : (0 : ℝ) < N := by exact_mod_cast N_pos
    refine this (nnode r) 0 n0 (by omega) fun j hj => ?_
    --> j : ℕ;  hj : j < 10  ⊢ low (node0 r + 0) j ≤ side x r j ∧ side x r j ≤ high (node0 r + 0) j
    have a := sum_le_sum fun i h => mul_le_mul_of_nonneg_right (root j hj i (mem_range.1 h)).1 (hx.1 i (mem_range.1 h)).le
    --> a : ∑ i ∈ range N, low (node0 r) j * x i ≤ ∑ i ∈ range N, ↑N * vmask (rdim r) j (label r i) * x i
    have b := sum_le_sum fun i h => mul_le_mul_of_nonneg_right (root j hj i (mem_range.1 h)).2 (hx.1 i (mem_range.1 h)).le
    --> b : ∑ i ∈ range N, ↑N * vmask (rdim r) j (label r i) * x i ≤ ∑ i ∈ range N, high (node0 r) j * x i
    simp only [mul_assoc, ← mul_sum, hx.2, mul_comm _ (N : ℝ)] at a b
    --> a : ↑N * low (node0 r) j ≤ ↑N * ∑ i ∈ range N, vmask (rdim r) j (label r i) * x i
    --> b : ↑N * ∑ i ∈ range N, vmask (rdim r) j (label r i) * x i ≤ ↑N * high (node0 r) j
    exact ⟨le_of_mul_le_mul_left a N0, le_of_mul_le_mul_left b N0⟩
  intro n; induction n with
  --> ⊢ ∀ t < nnode r, nnode r ≤ t + 0 → …
  | zero => intros; /-> a✝² : t✝ < nnode r;  a✝¹ : nnode r ≤ t✝ + 0;  a✝ : ∀ j < 10, low (node0 r + t✝) j ≤ side x r j ∧ side x r j ≤ high (node0 r + t✝) j -/ omega
  | succ n ih =>
    --> n : ℕ
    --> ih : ∀ t < nnode r, nnode r ≤ t + n → (∀ j < 10, low (node0 r + t) j ≤ side x r j ∧ side x r j ≤ high (node0 r + t) j) → 0 ≤ rsign r * share x r
    --> ⊢ ∀ t < nnode r, nnode r ≤ t + (n + 1) → …
    intro t ht l hb
    --> t : ℕ;  ht : t < nnode r;  l : nnode r ≤ t + (n + 1)
    --> hb : ∀ j < 10, low (node0 r + t) j ≤ side x r j ∧ side x r j ≤ high (node0 r + t) j
    by_cases k : kid (node0 r + t) 0 = 0
    --> k : kid (node0 r + t) 0 = 0
    · exact cell_sound F hx hr hI (((hc t ht).resolve_left (not_not.2 k)).resolve_left (not_not.2 (sum_eq_zero fun j h =>
        if_neg ((hb j (mem_range.1 h)).1.trans (hb j (mem_range.1 h)).2).not_gt))) hb
    --> k : ¬kid (node0 r + t) 0 = 0
    obtain ⟨c, c2, B⟩ : ∃ c < 2, ∀ j ∈ range 10, lowcut (node0 r + t) c j ≤ side x r j ∧ side x r j ≤ highcut (node0 r + t) c j := by
      rcases le_total (side x r (axis (node0 r + t))) (cut (node0 r + t)) with e | e
      --> e : side x r (axis (node0 r + t)) ≤ cut (node0 r + t)
      · refine ⟨0, by omega, fun j h => ?_⟩
        --> j : ℕ;  h : j ∈ range 10
        --> ⊢ lowcut (node0 r + t) 0 j ≤ side x r j ∧ side x r j ≤ highcut (node0 r + t) 0 j
        have := hb j (mem_range.1 h); simp [lowcut, highcut, this.1]; split_ifs with q; /-> this : low (node0 r + t) j ≤ side x r j ∧ side x r j ≤ high (node0 r + t) j;  q : j = axis (node0 r + t)  ⊢ side x r j ≤ cut (node0 r + t) -/ exacts [q ▸ e, this.2]
      --> e : cut (node0 r + t) ≤ side x r (axis (node0 r + t))
      · refine ⟨1, by omega, fun j h => ?_⟩
        --> j : ℕ;  h : j ∈ range 10
        --> ⊢ lowcut (node0 r + t) 1 j ≤ side x r j ∧ side x r j ≤ highcut (node0 r + t) 1 j
        have := hb j (mem_range.1 h); simp [lowcut, highcut, this.2]; split_ifs with q; /-> this : low (node0 r + t) j ≤ side x r j ∧ side x r j ≤ high (node0 r + t) j;  q : j = axis (node0 r + t)  ⊢ cut (node0 r + t) ≤ side x r j -/ exacts [q ▸ e, this.1]
    obtain ⟨a, b, cv⟩ := (F.tree r hr t ht).resolve_left k c c2
    --> a : 0 < kid (node0 r + t) c;  b : t + kid (node0 r + t) c < nnode r
    --> cv : ∀ j < 10, covers r (node0 r + t) c j = 1
    refine ih _ b (by omega) fun j hj => ?_
    --> j : ℕ;  hj : j < 10
    --> ⊢ low (node0 r + (t + kid (node0 r + t) c)) j ≤ side x r j ∧ side x r j ≤ high (node0 r + (t + kid (node0 r + t) c)) j
    obtain ⟨u, v⟩ := flag (cv j hj)
    --> u : low (node0 r + t + kid (node0 r + t) c) j ≤ max (lowcut (node0 r + t) c j) (lowcut (node0 r + t) c (if j = half r 1 then half r 0 else j)) ∨ implied (rdim r) (node0 r + t) c j 1 (low (node0 r + t + kid (node0 r + t) c) j) ≠ 0
    --> v : min (highcut (node0 r + t) c j) (highcut (node0 r + t) c (if j = half r 0 then half r 1 else j)) ≤ high (node0 r + t + kid (node0 r + t) c) j ∨ implied (rdim r) (node0 r + t) c j (-1) (-high (node0 r + t + kid (node0 r + t) c) j) ≠ 0
    have I : ∀ s y, implied (rdim r) (node0 r + t) c j s y ≠ 0 → y ≤ s * side x r j := fun s y h => by
      --> s y : ℝ;  h : implied (rdim r) (node0 r + t) c j s y ≠ 0  ⊢ y ≤ s * side x r j
      obtain ⟨k, hk, h⟩ := exists_ne_zero_of_sum_ne_zero h
      --> k : ℕ;  hk : k ∈ range 9;  h : (if y ≤ atleast (rdim r) (node0 r + t) c j k s then 1 else 0) ≠ 0
      have R := F.rels r hr j hj k (mem_range.1 hk)
      --> R : ∀ a < 3, relvar (rdim r) j k a < 10 ∧ ∀ i < N, vmask (rdim r) j (label r i) = relbase (rdim r) j k + ∑ b ∈ range 3, relco (rdim r) j k b * vmask (rdim r) (relvar (rdim r) j k b) (label r i)
      refine (ite_ne_right_iff.1 h).1.trans ?_
      --> ⊢ atleast (rdim r) (node0 r + t) c j k s ≤ s * side x r j
      rw [side, relation F hx hr (R 0 (by omega)).2, mul_add, mul_sum]
      --> ⊢ … ≤ s * (relbase (rdim r) j k * ↑N) + ∑ i ∈ range 3, s * (relco (rdim r) j k i * side x r (relvar (rdim r) j k i))
      refine add_le_add (mul_assoc _ _ _).le (sum_le_sum fun a ha => ?_)
      --> a : ℕ;  ha : a ∈ range 3
      --> ⊢ min (s * relco (rdim r) j k a * lowcut (node0 r + t) c (relvar (rdim r) j k a)) (s * relco (rdim r) j k a * highcut (node0 r + t) c (relvar (rdim r) j k a)) ≤ s * (relco (rdim r) j k a * side x r (relvar (rdim r) j k a))
      obtain ⟨p, q⟩ := B _ (mem_range.2 (R a (mem_range.1 ha)).1)
      --> p : lowcut (node0 r + t) c (relvar (rdim r) j k a) ≤ side x r (relvar (rdim r) j k a)
      --> q : side x r (relvar (rdim r) j k a) ≤ highcut (node0 r + t) c (relvar (rdim r) j k a)
      rw [← mul_assoc]
      --> ⊢ … ≤ s * relco (rdim r) j k a * side x r (relvar (rdim r) j k a)
      rcases le_total 0 (s * relco (rdim r) j k a) with z | z
      --> z : 0 ≤ s * relco (rdim r) j k a
      exacts [min_le_of_left_le (mul_le_mul_of_nonneg_left p z), min_le_of_right_le (mul_le_mul_of_nonpos_left q z)]
    have hj := mem_range.2 hj
    --> hj : j ∈ range 10
    rw [← add_assoc]
    --> ⊢ low (node0 r + t + kid (node0 r + t) c) j ≤ side x r j ∧ side x r j ≤ high (node0 r + t + kid (node0 r + t) c) j
    obtain ⟨h0, h1, -⟩ := F.halves r hr
    --> h0 : half r 0 < 10;  h1 : half r 1 < 10
    refine ⟨u.elim (fun u => u.trans (max_le (B j hj).1 ?_)) fun h => by linarith [I _ _ h],
      v.elim (fun v => (le_min (B j hj).2 ?_).trans v) fun h => by linarith [I _ _ h]⟩ <;> split_ifs with e
    --> u : low (node0 r + t + kid (node0 r + t) c) j ≤ max (lowcut (node0 r + t) c j) (lowcut (node0 r + t) c (if j = half r 1 then half r 0 else j))
    --> e : j = half r 1  ⊢ lowcut (node0 r + t) c (half r 0) ≤ side x r j
    exacts [(B _ (mem_range.2 h0)).1.trans (e ▸ hh), (B j hj).1, le_trans (e ▸ hh) (B _ (mem_range.2 h1)).2, (B j hj).2]
end region

/-- The mirror image of an arrangement. -/
def mirror (x : ℕ → ℝ) (c k : ℕ) : ℝ := x ((c + (N - 1) * k) % N)

lemma len_mirror (x) {c s s' l} (h : (s + s' + l) % N = (c + 1) % N) : len (mirror x c) s l = len x s' l := by
  rw [len, len, ← sum_range_reflect]
  --> ⊢ ∑ j ∈ range l, mirror x c ((s + (l - 1 - j)) % N) = ∑ k ∈ range l, x ((s' + k) % N)
  refine sum_congr rfl fun k hk => congrArg x ?_
  --> k : ℕ;  hk : k ∈ range l  ⊢ (c + (N - 1) * ((s + (l - 1 - k)) % N)) % N = (s' + k) % N
  obtain ⟨n, rfl⟩ := Nat.exists_eq_add_of_lt (mem_range.1 hk)
  --> n : ℕ;  h : (s + s' + (k + n + 1)) % N = (c + 1) % N;  hk : k ∈ range (k + n + 1)
  --> ⊢ (c + (N - 1) * ((s + (k + n + 1 - 1 - k)) % N)) % N = (s' + k) % N
  rw [← ZMod.natCast_eq_natCast_iff'] at h ⊢
  --> h : ↑(s + s' + (k + n + 1)) = ↑(c + 1)
  --> ⊢ ↑(c + (N - 1) * ((s + (k + n + 1 - 1 - k)) % N)) = ↑(s' + k)
  rw [show k + n + 1 - 1 - k = n by omega]
  --> ⊢ ↑(c + (N - 1) * ((s + n) % N)) = ↑(s' + k)
  push_cast [Nat.cast_sub N_pos, ZMod.natCast_mod, ZMod.natCast_self] at h ⊢
  --> h : ↑s + ↑s' + (↑k + ↑n + 1) = ↑c + 1  ⊢ ↑c + (0 - 1) * (↑s + ↑n) = ↑s' + ↑k
  linear_combination -h
lemma len_all (x s) : len x s N = ∑ i ∈ range N, x i := by
  simp only [len, add_comm s]
  --> ⊢ ∑ x_1 ∈ range N, x ((x_1 + s) % N) = ∑ i ∈ range N, x i
  rw [sum_shift (f := fun i => x (i % N)) (by simp)]; exact sum_congr rfl fun i h => by rw [Nat.mod_eq_of_lt (mem_range.1 h)]
lemma sum_mirror (x c) : ∑ i ∈ range N, mirror x c i = ∑ i ∈ range N, x i := by
  rw [← len_all _ 0, ← len_all _ (c + 1)]; /-> ⊢ len (mirror x c) 0 N = len x (c + 1) N -/ exact len_mirror x (by simp)
lemma Gaps.mirror {x} (g : Gaps x) (c) : Gaps (mirror x c) := ⟨fun _ _ => g.pos _, (sum_mirror x c).trans g.2⟩

lemma ten_dense {T} (b : bounded T = 1) (X) : ten T X =
    ∑ i ∈ range (tmax T 0), ∑ j ∈ range (tmax T 1), ∑ k ∈ range (tmax T 2), dense T i j k * (X 0 i * X 1 j * X 2 k) := by
  refine sum_congr rfl fun i hi => ?_
  --> i : ℕ;  hi : i ∈ range (tmax T 0)
  --> ⊢ X 0 i * ∑ j ∈ range (tn1 T i), X 1 j * ∑ k ∈ range (tn2 T i j), tco (toff T i j + k) * X 2 k = …
  have B := flag b i (mem_range.1 hi)
  --> B : ∀ j < tn1 T i, j < tmax T 1 ∧ tn2 T i j ≤ tmax T 2
  rw [mul_sum]
  --> ⊢ ∑ i_1 ∈ range (tn1 T i), X 0 i * (X 1 i_1 * ∑ k ∈ range (tn2 T i i_1), tco (toff T i i_1 + k) * X 2 k) = …
  refine sum_subset_zero_on_sdiff (fun j h => mem_range.2 (B j (mem_range.1 h)).1) (fun j h => ?_) fun j hj => ?_
  --> j : ℕ;  h : j ∈ range (tmax T 1) \ range (tn1 T i)
  --> ⊢ ∑ k ∈ range (tmax T 2), dense T i j k * (X 0 i * X 1 j * X 2 k) = 0
  · simp [dense, mt mem_range.2 (mem_sdiff.1 h).2]
  --> j : ℕ;  hj : j ∈ range (tn1 T i)
  --> ⊢ X 0 i * (X 1 j * ∑ k ∈ range (tn2 T i j), tco (toff T i j + k) * X 2 k) = …
  rw [mul_sum, mul_sum]; rw [mem_range] at hj
  --> hj : j < tn1 T i
  --> ⊢ ∑ i_1 ∈ range (tn2 T i j), X 0 i * (X 1 j * (tco (toff T i j + i_1) * X 2 i_1)) = …
  refine sum_subset_zero_on_sdiff (range_subset_range.2 (B j hj).2) (fun k h => ?_) fun k hk => ?_
  --> k : ℕ;  h : k ∈ range (tmax T 2) \ range (tn2 T i j)  ⊢ dense T i j k * (X 0 i * X 1 j * X 2 k) = 0
  · simp [dense, mt mem_range.2 (mem_sdiff.1 h).2]
  --> k : ℕ;  hk : k ∈ range (tn2 T i j)
  --> ⊢ X 0 i * (X 1 j * (tco (toff T i j + k) * X 2 k)) = dense T i j k * (X 0 i * X 1 j * X 2 k)
  rw [dense, if_pos ⟨hj, mem_range.1 hk⟩]; /-> ⊢ X 0 i * (X 1 j * (tco (toff T i j + k) * X 2 k)) = tco (toff T i j + k) * (X 0 i * X 1 j * X 2 k) -/ ring

lemma share_dense {x r n} (v : ℕ → ℝ) (f : ℕ → ℕ)
    (h : ∀ g < 2 * nprod r, ∀ e < gcount r g, f (gatom (goff r g + e)) < n ∧ val x (acode r (gatom (goff r g + e))) (aplace r (gatom (goff r g + e))) = v (f (gatom (goff r g + e))))
    (c : ℕ → ℕ → ℝ) (hc : ∀ g A, c g A = ∑ e ∈ range (gcount r g), if f (gatom (goff r g + e)) = A then gco (goff r g + e) else 0) :
    2 * share x r = ∑ A ∈ range n, ∑ B ∈ range n, (∑ j ∈ range (nprod r), (c (2 * j) A * c (2 * j + 1) B + c (2 * j) B * c (2 * j + 1) A)) * (v A * v B) := by
  have G : ∀ g < 2 * nprod r, grp x r g = ∑ A ∈ range n, c g A * v A := fun g hg => by
    --> g : ℕ;  hg : g < 2 * nprod r  ⊢ grp x r g = ∑ A ∈ range n, c g A * v A
    simp only [hc, sum_mul]; rw [sum_comm]; /-> ⊢ grp x r g = ∑ y ∈ range (gcount r g), ∑ x ∈ range n, (if f (gatom (goff r g + y)) = x then gco (goff r g + y) else 0) * v x -/ exact sum_congr rfl fun e he => by simp [h g hg e (mem_range.1 he)]
  simp only [sum_mul, sum_comm (t := range (nprod r))]
  --> ⊢ 2 * share x r = ∑ y ∈ range (nprod r), ∑ x ∈ range n, ∑ x_1 ∈ range n, (c (2 * y) x * c (2 * y + 1) x_1 + c (2 * y) x_1 * c (2 * y + 1) x) * (v x * v x_1)
  rw [share, mul_sum]; refine sum_congr rfl fun j hj => ?_
  --> j : ℕ;  hj : j ∈ range (nprod r)
  --> ⊢ 2 * (grp x r (2 * j) * grp x r (2 * j + 1)) = ∑ x ∈ range n, ∑ x_1 ∈ range n, (c (2 * j) x * c (2 * j + 1) x_1 + c (2 * j) x_1 * c (2 * j + 1) x) * (v x * v x_1)
  rw [mem_range] at hj
  --> hj : j < nprod r
  rw [G _ (by omega), G _ (by omega), sum_mul_sum, two_mul]; simp only [add_mul, sum_add_distrib]; congr 1
  --> ⊢ ∑ i ∈ range n, ∑ j_1 ∈ range n, c (2 * j) i * v i * (c (2 * j + 1) j_1 * v j_1) = ∑ x ∈ range n, ∑ x_1 ∈ range n, c (2 * j) x * c (2 * j + 1) x_1 * (v x * v x_1)
  · exact sum_congr rfl fun _ _ => sum_congr rfl fun _ _ => by ring
  --> ⊢ ∑ i ∈ range n, ∑ j_1 ∈ range n, c (2 * j) i * v i * (c (2 * j + 1) j_1 * v j_1) = ∑ x ∈ range n, ∑ x_1 ∈ range n, c (2 * j) x_1 * c (2 * j + 1) x * (v x * v x_1)
  · rw [sum_comm]; /-> ⊢ ∑ y ∈ range n, ∑ x ∈ range n, c (2 * j) x * v x * (c (2 * j + 1) y * v y) = … -/ exact sum_congr rfl fun _ _ => sum_congr rfl fun _ _ => by ring

lemma share_mirror (F : Fx) {r} (hr : r < NR) (h : ¬(skipped r ≠ 1 ∧ half r 0 = half r 1)) (x) : share x r = share (mirror x (centre r)) (Numerics.image r) := by
  obtain ⟨sm, M⟩ := (F.mirror r hr).resolve_left h
  --> sm : same r (Numerics.image r) = 1
  --> M : ∀ A < natom r, mirrored r A (aimage r A) (acode r A / 27) (acode (Numerics.image r) (aimage r A) / 27) (aswap r A) = 1 ∧ ∀ a < 3, matched r A (aimage r A) (acode r A / 27) (acode (Numerics.image r) (aimage r A) / 27) a (swapped (aswap r A) a) = 1
  have hs := (F.halves r hr).2.2.1
  --> hs : Numerics.image r < NR
  have V : ∀ A < natom r, val x (acode r A) (aplace r A) = val (mirror x (centre r)) (acode (Numerics.image r) (aimage r A)) (aplace (Numerics.image r) (aimage r A)) := fun A hA => by
    --> A : ℕ;  hA : A < natom r
    --> ⊢ val x (acode r A) (aplace r A) = val (mirror x (centre r)) (acode (Numerics.image r) (aimage r A)) (aplace (Numerics.image r) (aimage r A))
    obtain ⟨w3, hB, D⟩ := flag (M A hA).1
    --> w3 : aswap r A < 3;  hB : aimage r A < natom (Numerics.image r)
    --> D : ∀ i < tmax (acode r A / 27) 0, ∀ j < tmax (acode r A / 27) 1, ∀ k < tmax (acode r A / 27) 2, dense (acode r A / 27) i j k = if aswap r A = 0 then dense (acode (Numerics.image r) (aimage r A) / 27) k j i else if aswap r A = 1 then dense (acode (Numerics.image r) (aimage r A) / 27) i k j else dense (acode (Numerics.image r) (aimage r A) / 27) i j k
    have E := fun a ha => flag ((M A hA).2 a ha)
    unfold val tval
    rw [ten_dense (F.atoms r hr A hA).1, ten_dense (F.atoms _ hs _ hB).1]
    generalize acode r A / 27 = S at *; generalize acode (Numerics.image r) (aimage r A) / 27 = T at *; generalize aswap r A = w at *
    --> S T w : ℕ;  w3 : w < 3
    --> D : ∀ i < tmax S 0, ∀ j < tmax S 1, ∀ k < tmax S 2, dense S i j k = if w = 0 then dense T k j i else if w = 1 then dense T i k j else dense T i j k
    --> E : ∀ a < 3, tmax T (swapped w a) = tmax S a ∧ tfun T (swapped w a) = tfun S a ∧ tlen T (swapped w a) = tlen S a ∧ order (acode (Numerics.image r) (aimage r A)) (swapped w a) = order (acode r A) a ∧ (tlen S a = N ∨ (aplace (Numerics.image r) (aimage r A) + tstart T (swapped w a) + (aplace r A + tstart S a) + tlen S a) % N = (centre r + 1) % N)
    --> ⊢ (long)
    have L : ∀ a < 3, len (mirror x (centre r)) (aplace (Numerics.image r) (aimage r A) + tstart T (swapped w a)) (tlen S a) = len x (aplace r A + tstart S a) (tlen S a) := fun a ha => by
      --> a : ℕ;  ha : a < 3
      --> ⊢ len (mirror x (centre r)) (aplace (Numerics.image r) (aimage r A) + tstart T (swapped w a)) (tlen S a) = len x (aplace r A + tstart S a) (tlen S a)
      rcases (E a ha).2.2.2.2 with e | e
      --> e : tlen S a = N
      · rw [e, len_all, len_all, sum_mirror]
      --> e : (aplace (Numerics.image r) (aimage r A) + tstart T (swapped w a) + (aplace r A + tstart S a) + tlen S a) % N = (centre r + 1) % N
      · exact len_mirror x e
    obtain ⟨a0, b0, c0, d0, -⟩ := E 0 (by omega); obtain ⟨a1, b1, c1, d1, -⟩ := E 1 (by omega); obtain ⟨a2, b2, c2, d2, -⟩ := E 2 (by omega)
    --> a0 : tmax T (swapped w 0) = tmax S 0;  b0 : tfun T (swapped w 0) = tfun S 0
    --> c0 : tlen T (swapped w 0) = tlen S 0
    --> d0 : order (acode (Numerics.image r) (aimage r A)) (swapped w 0) = order (acode r A) 0
    --> a1 : tmax T (swapped w 1) = tmax S 1;  b1 : tfun T (swapped w 1) = tfun S 1
    --> c1 : tlen T (swapped w 1) = tlen S 1
    --> d1 : order (acode (Numerics.image r) (aimage r A)) (swapped w 1) = order (acode r A) 1
    --> a2 : tmax T (swapped w 2) = tmax S 2;  b2 : tfun T (swapped w 2) = tfun S 2
    --> c2 : tlen T (swapped w 2) = tlen S 2
    --> d2 : order (acode (Numerics.image r) (aimage r A)) (swapped w 2) = order (acode r A) 2  ⊢ (long)
    have l0 := L 0 (by omega); have l1 := L 1 (by omega); have l2 := L 2 (by omega)
    --> l0 : len (mirror x (centre r)) (aplace (Numerics.image r) (aimage r A) + tstart T (swapped w 0)) (tlen S 0) = len x (aplace r A + tstart S 0) (tlen S 0)
    --> l1 : len (mirror x (centre r)) (aplace (Numerics.image r) (aimage r A) + tstart T (swapped w 1)) (tlen S 1) = len x (aplace r A + tstart S 1) (tlen S 1)
    --> l2 : len (mirror x (centre r)) (aplace (Numerics.image r) (aimage r A) + tstart T (swapped w 2)) (tlen S 2) = len x (aplace r A + tstart S 2) (tlen S 2)
    --> ⊢ (long)
    rw [sum_congr rfl fun i hi => sum_congr rfl fun j hj => sum_congr rfl fun k hk => by rw [D i (mem_range.1 hi) j (mem_range.1 hj) k (mem_range.1 hk)]]
    clear D E L M
    interval_cases w <;> norm_num only [swapped, if_true, if_false] at a0 b0 c0 d0 a1 b1 c1 d1 a2 b2 c2 d2 l0 l1 l2 ⊢ <;>
      simp only [a0, b0, c0, d0, a1, b1, c1, d1, a2, b2, c2, d2, l0, l1, l2]
    --> w3 : 0 < 3;  a0 : tmax T 2 = tmax S 0;  b0 : tfun T 2 = tfun S 0;  c0 : tlen T 2 = tlen S 0
    --> d0 : order (acode (Numerics.image r) (aimage r A)) 2 = order (acode r A) 0;  a1 : tmax T 1 = tmax S 1
    --> b1 : tfun T 1 = tfun S 1;  c1 : tlen T 1 = tlen S 1
    --> d1 : order (acode (Numerics.image r) (aimage r A)) 1 = order (acode r A) 1;  a2 : tmax T 0 = tmax S 2
    --> b2 : tfun T 0 = tfun S 2;  c2 : tlen T 0 = tlen S 2
    --> d2 : order (acode (Numerics.image r) (aimage r A)) 0 = order (acode r A) 2
    --> l0 : len (mirror x (centre r)) (… + tstart T 2) (tlen S 0) = …
    --> l1 : len (mirror x (centre r)) (… + tstart T 1) (tlen S 1) = …
    --> l2 : len (mirror x (centre r)) (… + tstart T 0) (tlen S 2) = …  ⊢ (long)
    · rw [sum_comm]; refine Eq.trans (sum_congr rfl fun _ _ => ?_) sum_comm
      --> x✝ : x✝¹ ∈ range (tmax S 1)  ⊢ (long)
      rw [sum_comm]; exact sum_congr rfl fun _ _ => sum_congr rfl fun _ _ => by ring
    --> w3 : 1 < 3;  a0 : tmax T 0 = tmax S 0;  b0 : tfun T 0 = tfun S 0;  c0 : tlen T 0 = tlen S 0
    --> d0 : order (acode (Numerics.image r) (aimage r A)) 0 = order (acode r A) 0;  a1 : tmax T 2 = tmax S 1
    --> b1 : tfun T 2 = tfun S 1;  c1 : tlen T 2 = tlen S 1
    --> d1 : order (acode (Numerics.image r) (aimage r A)) 2 = order (acode r A) 1;  a2 : tmax T 1 = tmax S 2
    --> b2 : tfun T 1 = tfun S 2;  c2 : tlen T 1 = tlen S 2
    --> d2 : order (acode (Numerics.image r) (aimage r A)) 1 = order (acode r A) 2
    --> l0 : len (mirror x (centre r)) (… + tstart T 0) (tlen S 0) = …
    --> l1 : len (mirror x (centre r)) (… + tstart T 2) (tlen S 1) = …
    --> l2 : len (mirror x (centre r)) (… + tstart T 1) (tlen S 2) = …  ⊢ (long)
    · refine sum_congr rfl fun _ _ => ?_
      --> x✝ : x✝¹ ∈ range (tmax S 0)  ⊢ (long)
      rw [sum_comm]; exact sum_congr rfl fun _ _ => sum_congr rfl fun _ _ => by ring
  have a := share_dense (x := x) (r := r) (n := natom (Numerics.image r)) (fun A => val (mirror x (centre r)) (acode (Numerics.image r) A) (aplace (Numerics.image r) A)) (aimage r)
    (fun g hg e he => ⟨(flag (M _ (F.groups r hr g hg e he).1).1).2.1, V _ (F.groups r hr g hg e he).1⟩) _ fun _ _ => rfl
  have b := share_dense (x := mirror x (centre r)) (r := Numerics.image r) (fun A => val (mirror x (centre r)) (acode (Numerics.image r) A) (aplace (Numerics.image r) A)) (fun A => A)
    (fun g hg e he => ⟨(F.groups _ hs g hg e he).1, rfl⟩) _ fun _ _ => rfl
  refine mul_left_cancel₀ two_ne_zero (a.trans (Eq.trans ?_ b.symm))
  exact sum_congr rfl fun A hA => sum_congr rfl fun B hB => congrArg (· * _) (flag sm A (mem_range.1 hA) B (mem_range.1 hB))

theorem region_sound (F : Fx) {x} (hx : Gaps x) {r} (hr : r < NR) : 0 ≤ rsign r * share x r := by
  have key : ∀ x, Gaps x → ∀ r < NR, skipped r ≠ 1 → 0 ≤ rsign r * share x r := fun x hx r hr ns => by
    --> hx✝ : Gaps x✝;  hr✝ : r✝ < NR;  ns : skipped r ≠ 1
    rcases le_or_gt (side x r (half r 0)) (side x r (half r 1)) with l | l
    --> l : side x r (half r 0) ≤ side x r (half r 1)
    · exact half_sound F hx hr ns l
    --> l : side x r (half r 1) < side x r (half r 0)
    have n : half r 0 ≠ half r 1 := fun e => l.ne (by rw [e])
    obtain ⟨e, L⟩ := (F.halves r hr).2.2.2.2.resolve_left n
    --> e : Numerics.image r = r
    --> L : ∀ w < 2, ∀ i < N, vmask (rdim r) (half r w) (label r i) = vmask (rdim r) (half r (1 - w)) (label r ((centre r + (N - 1) * i) % N))
    rw [share_mirror F hr (fun h => n h.2), e]
    --> ⊢ 0 ≤ rsign r * share (mirror x (centre r)) r
    have S : ∀ w < 2, side (mirror x (centre r)) r (half r w) = side x r (half r (1 - w)) := fun w hw => by
      --> w : ℕ;  hw : w < 2  ⊢ side (mirror x (centre r)) r (half r w) = side x r (half r (1 - w))
      refine Eq.trans (sum_congr rfl fun i hi => ?_) (sum_mirror _ (centre r))
      --> i : ℕ;  hi : i ∈ range N
      --> ⊢ vmask (rdim r) (half r w) (label r i) * mirror x (centre r) i = mirror (fun i => vmask (rdim r) (half r (1 - w)) (label r i) * x i) (centre r) i
      have := L w hw i (mem_range.1 hi)
      --> this : vmask (rdim r) (half r w) (label r i) = vmask (rdim r) (half r (1 - w)) (label r ((centre r + (N - 1) * i) % N))
      simp only [mirror, this]
    exact half_sound F (hx.mirror _) hr ns (by rw [S 0 (by omega), S 1 (by omega)]; /-> ⊢ side x r (half r (1 - 0)) ≤ side x r (half r (1 - 1)) -/ exact l.le)
  by_cases s : skipped r = 1
  --> s : skipped r = 1
  · obtain ⟨a, b⟩ := (F.halves r hr).2.2.2.1.resolve_left (not_not.2 s)
    --> a : skipped (Numerics.image r) ≠ 1;  b : rsign (Numerics.image r) = rsign r
    rw [share_mirror F hr fun h => h.1 s, ← b]; /-> ⊢ 0 ≤ rsign (Numerics.image r) * share (mirror x (centre r)) (Numerics.image r) -/ exact key _ (hx.mirror _) _ (F.halves r hr).2.2.1 a
  --> s : ¬skipped r = 1
  · exact key x hx r hr s

end Cert
end

/-! # The local energy of the trial function is the sum of the regions' shares and of squares -/
noncomputable section
namespace Cert
open Finset Numerics Real Barta

def rot (x : ℕ → ℝ) (i k : ℕ) : ℝ := x ((k + i) % N)
lemma len_rot (x i s l) : len (rot x i) s l = len x (s + i) l := sum_congr rfl fun k _ => by simp [rot, add_right_comm]
lemma len_mod (x) {s s'} (h : s ≡ s' [MOD N]) (l) : len x s l = len x s' l := sum_congr rfl fun k _ => congrArg x (h.add_right k)
lemma val_rot (x i z p) : val (rot x i) z p = val x z (p + i) := by simp only [val, tval, len_rot, add_right_comm p i]
lemma val_mod (x z) {p p'} (h : p ≡ p' [MOD N]) : val x z p = val x z p' := by simp only [val, tval, len_mod x (h.add_right _)]
lemma val_N (x z p) : val x z (p + N) = val x z p := val_mod _ _ (by simp [Nat.ModEq])
lemma Gaps.rot {x} (g : Gaps x) (i) : Gaps (rot x i) := ⟨fun k _ => g.pos _, by simpa only [len, Cert.rot, add_comm] using g.len_N i⟩

/-- The logarithm of the correlation factor, and its derivatives by the position of electron 0. -/
def corr (b : ℕ) (x : ℕ → ℝ) : ℝ := ∑ p ∈ range N, ∑ t ∈ range (nF b), val x (27 * (F0 b + t)) p
def corr1 (b : ℕ) (x : ℕ → ℝ) : ℝ :=
  ∑ p ∈ range N, ∑ t ∈ range (nF b), ∑ a ∈ range 3, Numerics.slope (F0 b + t) p a * val x (27 * (F0 b + t) + 3 ^ a) p
def corr2 (b : ℕ) (x : ℕ → ℝ) : ℝ := ∑ p ∈ range N, ∑ t ∈ range (nF b), ∑ a ∈ range 3, ∑ c ∈ range 3,
  Numerics.slope (F0 b + t) p a * Numerics.slope (F0 b + t) p c * val x (27 * (F0 b + t) + 3 ^ a + 3 ^ c) p
def drift (x : ℕ → ℝ) : ℝ := ∑ p ∈ range N, ∑ k ∈ range (N - 1), moves p (k + 1) * Pf (len x p (k + 1))
def coul (x : ℕ → ℝ) : ℝ := ∑ k ∈ range (N - 1), coupling * Pf (len x 0 (k + 1))

lemma corr_rot (b x i) : corr b (rot x i) = corr b x := by
  simp only [corr, val_rot]; /-> ⊢ ∑ x_1 ∈ range N, ∑ x_2 ∈ range (nF b), val x (27 * (F0 b + x_2)) (x_1 + i) = ∑ p ∈ range N, ∑ t ∈ range (nF b), val x (27 * (F0 b + t)) p -/ exact sum_shift (f := fun p => ∑ t ∈ range (nF b), val x (27 * (F0 b + t)) p) (by simp [val_N]) i

section
variable (F : Fx) {b : ℕ} (hb : b < NB)
include F

lemma val_single {T} (h : Numerics.single T = 1) (x p) : val x (27 * T) p = fn (tlen T 2) 0 (tfun T 2) (len x (p + tstart T 2) (tlen T 2)) := by
  obtain ⟨-, -, -, a, b, -⟩ := flag h
  --> a : tfun T 0 = 0;  b : tfun T 1 = 0
  have o : ∀ a, order (27 * T) a = 0 := fun a => by unfold order; /-> a : ℕ  ⊢ (if a = 0 then 27 * T % 3 else if a = 1 then 27 * T / 3 % 3 else 27 * T / 9 % 3) = 0 -/ split_ifs <;> omega
  simp [val, tval, ten_single h, a, b, o, fn_one F]
lemma val_one (x p) : val x 0 p = 1 := by simpa [F.const.2, fn_one F] using val_single F F.const.1 x p
lemma val_pole (x p) {k} (h : k < N - 1) : val x (27 * (k + 1)) p = Pf (len x p (k + 1)) := by
  obtain ⟨a, b, c, d⟩ := F.poles 0 (by omega) k h
  --> a : single (0 * N + k + 1) = 1;  b : tfun (0 * N + k + 1) 2 = 0 + 1;  c : tstart (0 * N + k + 1) 2 = 0
  --> d : tlen (0 * N + k + 1) 2 = k + 1
  simp only [zero_mul, zero_add] at a b c d
  --> a : single (k + 1) = 1;  b : tfun (k + 1) 2 = 1;  c : tstart (k + 1) 2 = 0
  --> d : tlen (k + 1) 2 = k + 1
  simp [val_single F a, b, c, d, fn, poly, rho, F.funs]
lemma val_coul (x p) {k} (h : k < N - 1) : val x (27 * (N + k + 1)) p = coupling * Pf (len x p (k + 1)) := by
  obtain ⟨a, b, c, d⟩ := F.poles 1 (by omega) k h
  --> a : single (1 * N + k + 1) = 1;  b : tfun (1 * N + k + 1) 2 = 1 + 1;  c : tstart (1 * N + k + 1) 2 = 0
  --> d : tlen (1 * N + k + 1) 2 = k + 1
  simp only [one_mul] at a b c d
  --> a : single (N + k + 1) = 1;  b : tfun (N + k + 1) 2 = 1 + 1;  c : tstart (N + k + 1) 2 = 0
  --> d : tlen (N + k + 1) 2 = k + 1
  simp [val_single F a, b, c, d, fn, poly, rho, F.funs]

include hb

lemma total_zero (x) : ∑ k ∈ range (nparts b + 2), ∑ i ∈ range N, share (rot x i) (part b k) = 0 := by
  obtain ⟨Q, hQ⟩ : ∃ Q : ℕ → ℕ → ℕ → ℝ, ∀ r A B, ∑ i ∈ range N, val (rot x i) (acode r A) (aplace r A) * val (rot x i) (acode r B) (aplace r B) =
      Q (acode r A) (acode r B) (apart r A B) := by
    refine ⟨fun f g h => ∑ i ∈ range N, val x f i * val x g (i + h), fun r A B => ?_⟩
    --> r A B : ℕ
    --> ⊢ … = (fun f g h => ∑ i ∈ range N, val x f i * val x g (i + h)) (acode r A) (acode r B) (apart r A B)
    simp only [val_rot, add_comm (aplace r _), apart]; split_ifs with z
    --> z : acode r A = 0 ∨ acode r B = 0
    --> ⊢ ∑ x_1 ∈ range N, val x (acode r A) (x_1 + aplace r A) * val x (acode r B) (x_1 + aplace r B) = ∑ x_1 ∈ range N, val x (acode r A) x_1 * val x (acode r B) (x_1 + 0)
    · rcases z with z | z <;> simp [z, val_one F, sum_shift (val_N x _)]
    --> z : ¬(acode r A = 0 ∨ acode r B = 0)
    --> ⊢ ∑ x_1 ∈ range N, val x (acode r A) (x_1 + aplace r A) * val x (acode r B) (x_1 + aplace r B) = ∑ x_1 ∈ range N, val x (acode r A) x_1 * val x (acode r B) (x_1 + ((N - 1) * aplace r A + aplace r B) % N)
    refine Eq.trans (sum_congr rfl fun i _ => ?_) (sum_shift (fun i => by simp only [add_right_comm i N, val_N]) (aplace r A))
    --> i : ℕ;  x✝ : i ∈ range N
    --> ⊢ val x (acode r A) (i + aplace r A) * val x (acode r B) (i + aplace r B) = val x (acode r A) (i + aplace r A) * val x (acode r B) (i + aplace r A + …)
    congr 1; refine val_mod _ _ ?_
    --> ⊢ i + aplace r B ≡ i + aplace r A + ((N - 1) * aplace r A + aplace r B) % N [MOD N]
    obtain ⟨n, e⟩ := Nat.exists_eq_add_one_of_ne_zero N_pos.ne'
    --> n : ℕ;  e : N = n + 1
    rw [Nat.ModEq, Nat.add_mod_mod, ← Nat.add_mul_mod_self_left (i + aplace r B) N (aplace r A)]; congr 1; rw [e, Nat.add_sub_cancel]; /-> ⊢ i + aplace r B + (n + 1) * aplace r A = i + aplace r A + (n * aplace r A + aplace r B) -/ ring
  have P : ∀ k < nparts b + 2, ∀ j < nprod (part b k), ∀ w < 2, ∑ i ∈ range N, grp (rot x i) (part b k) (2 * j + w) * grp (rot x i) (part b k) (2 * j + 1 - w) =
      ∑ c ∈ range (nclass b), Numerics.count (part b k) (2 * j + w) (2 * j + 1 - w) (monomial b c 0) (monomial b c 1) (monomial b c 2) *
        (Q (monomial b c 0) (monomial b c 1) (monomial b c 2) *
          if c = mfind 30 b 0 (nclass b) (mkey (monomial b c 0) (monomial b c 1) (monomial b c 2)) then 1 else 0) := by
    intro k hk j hj w hw
    --> k : ℕ;  hk : k < nparts b + 2;  j : ℕ;  hj : j < nprod (part b k);  w : ℕ;  hw : w < 2
    have L := F.listed b hb k hk j hj w hw
    --> L : ∀ d < gcount (part b k) (2 * j + w), ∀ e < gcount (part b k) (2 * j + 1 - w), listed b (part b k) (gatom (goff (part b k) (2 * j + w) + d)) (gatom (goff (part b k) (2 * j + 1 - w) + e)) = 1
    generalize part b k = r at *; generalize 2 * j + w = g at *; generalize 2 * j + 1 - w = g' at *
    --> r : ℕ;  hj : j < nprod r;  g g' : ℕ
    --> L : ∀ d < gcount r g, ∀ e < gcount r g', listed b r (gatom (goff r g + d)) (gatom (goff r g' + e)) = 1
    --> ⊢ ∑ i ∈ range N, grp (rot x i) r g * grp (rot x i) r g' = ∑ c ∈ range (nclass b), count r g g' (monomial b c 0) (monomial b c 1) (monomial b c 2) * …
    simp only [grp, sum_mul_sum, Numerics.count, sum_mul (range (gcount r g))]
    rw [sum_comm, sum_comm (s := range (nclass b))]; refine sum_congr rfl fun d hd => ?_
    --> d : ℕ;  hd : d ∈ range (gcount r g)  ⊢ (long)
    simp only [ite_sum_zero, sum_mul, mul_sum]
    rw [sum_comm, sum_comm (s := range (nclass b))]; refine sum_congr rfl fun e he => ?_
    --> e : ℕ;  he : e ∈ range (gcount r g')  ⊢ (long)
    obtain ⟨c, e0, e1, e2⟩ := flag (L d (mem_range.1 hd) e (mem_range.1 he))
    --> c : mfind 30 b 0 (nclass b) (mkey (acode r (gatom (goff r g + d))) (acode r (gatom (goff r g' + e))) (apart r (gatom (goff r g + d)) (gatom (goff r g' + e)))) < nclass b
    --> e0 : monomial b (mfind 30 b 0 (nclass b) (mkey (acode r (gatom (goff r g + d))) (acode r (gatom (goff r g' + e))) (apart r (gatom (goff r g + d)) (gatom (goff r g' + e))))) 0 = acode r (gatom (goff r g + d))
    --> e1 : monomial b (mfind 30 b 0 (nclass b) (mkey (acode r (gatom (goff r g + d))) (acode r (gatom (goff r g' + e))) (apart r (gatom (goff r g + d)) (gatom (goff r g' + e))))) 1 = acode r (gatom (goff r g' + e))
    --> e2 : monomial b (mfind 30 b 0 (nclass b) (mkey (acode r (gatom (goff r g + d))) (acode r (gatom (goff r g' + e))) (apart r (gatom (goff r g + d)) (gatom (goff r g' + e))))) 2 = apart r (gatom (goff r g + d)) (gatom (goff r g' + e))
    --> ⊢ (long)
    rw [sum_eq_single_of_mem _ (mem_range.2 c) fun c _ n => by
      --> c : ℕ;  x✝ : c ∈ range (nclass b)
      --> n : c ≠ mfind 30 b 0 (nclass b) (mkey (acode r (gatom (goff r g + d))) (acode r (gatom (goff r g' + e))) (apart r (gatom (goff r g + d)) (gatom (goff r g' + e))))
      --> ⊢ (if acode r (gatom (goff r g + d)) = monomial b c 0 then if acode r (gatom (goff r g' + e)) = monomial b c 1 ∧ apart r (gatom (goff r g + d)) (gatom (goff r g' + e)) = monomial b c 2 then gco (goff r g + d) * gco (goff r g' + e) else 0 else 0) * … = 0
      split_ifs with u v w <;> first | (simp; done) | exact (n (by rwa [u, v.1, v.2])).elim]
    simp only [e0, e1, e2, and_self, if_true, mul_one, ← hQ, mul_sum]; exact sum_congr rfl fun _ _ => by ring
  have := sum_congr rfl fun k hk => sum_congr rfl fun j hj => sum_congr rfl fun w hw => P k (mem_range.1 hk) j (mem_range.1 hj) w (mem_range.1 hw)
  simp only [sum_comm (t := range (nclass b)), ← sum_mul] at this
  rw [sum_eq_zero (s := range (nclass b)) fun c h => by rw [F.classes b hb c (mem_range.1 h), zero_mul]] at this
  --> this : ∑ k ∈ range (nparts b + 2), ∑ j ∈ range (nprod (part b k)), ∑ w ∈ range 2, ∑ i ∈ range N, grp (rot x i) (part b k) (2 * j + w) * grp (rot x i) (part b k) (2 * j + 1 - w) = 0
  refine (mul_eq_zero.1 (Eq.trans ?_ this)).resolve_left (two_ne_zero (α := ℝ))
  --> ⊢ 2 * … = ∑ k ∈ range (nparts b + 2), ∑ j ∈ range (nprod (part b k)), ∑ w ∈ range 2, ∑ i ∈ range N, grp (rot x i) (part b k) (2 * j + w) * grp (rot x i) (part b k) (2 * j + 1 - w)
  rw [mul_sum]; refine sum_congr rfl fun k _ => ?_
  --> k : ℕ;  x✝ : k ∈ range (nparts b + 2)
  --> ⊢ 2 * ∑ i ∈ range N, share (rot x i) (part b k) = ∑ j ∈ range (nprod (part b k)), ∑ w ∈ range 2, ∑ i ∈ range N, grp (rot x i) (part b k) (2 * j + w) * grp (rot x i) (part b k) (2 * j + 1 - w)
  unfold share; rw [sum_comm, mul_sum]; refine sum_congr rfl fun j _ => ?_
  --> j : ℕ;  x✝ : j ∈ range (nprod (part b k))
  --> ⊢ 2 * ∑ x_1 ∈ range N, grp (rot x x_1) (part b k) (2 * j) * grp (rot x x_1) (part b k) (2 * j + 1) = …
  simp [sum_range_succ, two_mul (Finset.sum _ _), mul_comm (grp _ _ (2 * j + 1))]

omit F hb in
lemma grp_coef {r g} (h : ∀ e < gcount r g, acode r (gatom (goff r g + e)) < 27 * NT ∧ aplace r (gatom (goff r g + e)) < N) (x) :
    grp x r g = ∑ p ∈ range N, ∑ f ∈ range (27 * NT), coef r g f p * val x f p := by
  simp only [coef, sum_mul, sum_comm (t := range (gcount r g))]
  --> ⊢ grp x r g = ∑ y ∈ range (gcount r g), ∑ x_1 ∈ range N, ∑ x_2 ∈ range (27 * NT), (if acode r (gatom (goff r g + y)) = x_2 ∧ aplace r (gatom (goff r g + y)) = x_1 then gco (goff r g + y) else 0) * val x x_2 x_1
  exact sum_congr rfl fun e he => by simp [ite_and, h e (mem_range.1 he)]

lemma squares_nonneg (x) : 0 ≤ sg b * share x (part b 1) := by
  have G := fun g hg => grp_coef (F.codes b hb 1 (by omega) g hg) x
  --> G : ∀ g < 2 * nprod (part b 1), grp x (part b 1) g = ∑ p ∈ range N, ∑ f ∈ range (27 * NT), coef (part b 1) g f p * val x f p
  refine (F.psd b hb fun j => grp x (part b 1) (2 * j)).trans_eq ?_
  --> ⊢ ∑ i ∈ range (nprod (part b 1)), ∑ j ∈ range (nprod (part b 1)), grp x (part b 1) (2 * i) * (fun i j => gram b i j) i j * grp x (part b 1) (2 * j) = sg b * share x (part b 1)
  rw [share, mul_sum]; refine sum_congr rfl fun i hi => ?_
  --> i : ℕ;  hi : i ∈ range (nprod (part b 1))
  --> ⊢ … = sg b * (grp x (part b 1) (2 * i) * grp x (part b 1) (2 * i + 1))
  rw [mem_range] at hi
  --> hi : i < nprod (part b 1)
  have : grp x (part b 1) (2 * i + 1) = ∑ j ∈ range (nprod (part b 1)), sg b * (gram b i j * grp x (part b 1) (2 * j)) := by
    rw [G _ (by omega), sum_congr rfl fun p hp => sum_congr rfl fun f hf => by rw [flag (F.sq b hb f (mem_range.1 hf) p (mem_range.1 hp)) i hi]]
    --> ⊢ ∑ p ∈ range N, ∑ f ∈ range (27 * NT), (sg b * ∑ j ∈ range (nprod (part b 1)), gram b i j * (fun j => coef (part b 1) (2 * j) f p) j) * val x f p = …
    simp only [mul_sum, sum_mul, sum_comm (t := range (nprod (part b 1)))]
    --> ⊢ ∑ y ∈ range (nprod (part b 1)), ∑ x_1 ∈ range N, ∑ x_2 ∈ range (27 * NT), sg b * (gram b i y * coef (part b 1) (2 * y) x_2 x_1) * val x x_2 x_1 = …
    refine sum_congr rfl fun j hj => ?_
    --> j : ℕ;  hj : j ∈ range (nprod (part b 1))
    --> ⊢ ∑ x_1 ∈ range N, ∑ x_2 ∈ range (27 * NT), sg b * (gram b i j * coef (part b 1) (2 * j) x_2 x_1) * val x x_2 x_1 = …
    rw [G _ (by rw [mem_range] at hj; omega)]; /-> ⊢ … = sg b * (gram b i j * ∑ p ∈ range N, ∑ f ∈ range (27 * NT), coef (part b 1) (2 * j) f p * val x f p) -/ simp only [mul_sum, mul_assoc]
  have s : sg b * sg b = 1 := by simp [sg, ← mul_pow]
  rw [this, mul_sum, mul_sum]
  --> ⊢ … = ∑ i_1 ∈ range (nprod (part b 1)), sg b * (grp x (part b 1) (2 * i) * (sg b * (gram b i i_1 * grp x (part b 1) (2 * i_1))))
  exact sum_congr rfl fun j _ => by linear_combination (-(grp x (part b 1) (2 * i) * gram b i j * grp x (part b 1) (2 * j))) * s

lemma share_target (x) : share x (part b 0) = corr1 b x * (corr1 b x + 2 * drift x) + (corr2 b x - coul x + level b) := by
  obtain ⟨n1, n2, two, -⟩ := F.parts b hb
  --> n1 : 2 * N ≤ NT;  n2 : F0 b + nF b ≤ NT;  two : nprod (part b 0) = 2
  have N0 := N_pos
  --> N0 : 0 < N
  have T := fun f hf p hp => F.target b hb f (mem_range.1 hf) p (mem_range.1 hp)
  --> T : ∀ f ∈ range (27 * NT), ∀ p ∈ range N, coef (part b 0) 0 f p = force b f p ∧ coef (part b 0) 1 f p = force b f p + 2 * free f p ∧ coef (part b 0) 2 f p = curve b f p - repel f p + level b * unit f p ∧ coef (part b 0) 3 f p = unit f p
  have G := fun g (hg : g < 4) => grp_coef (F.codes b hb 0 (by omega) g (by omega)) x
  --> G : ∀ g < 4, grp x (part b 0) g = ∑ p ∈ range N, ∑ f ∈ range (27 * NT), coef (part b 0) g f p * val x f p
  have p3 : ∀ a ∈ range 3, 3 ^ a ≤ 9 := by decide
  have e1 : ∑ p ∈ range N, ∑ f ∈ range (27 * NT), force b f p * val x f p = corr1 b x := by
    simp only [force, sum_mul, sum_comm (s := range (27 * NT))]
    --> ⊢ ∑ x_1 ∈ range N, ∑ x_2 ∈ range (nF b), ∑ y ∈ range 3, ∑ x_3 ∈ range (27 * NT), (if x_3 = 27 * (F0 b + x_2) + 3 ^ y then Numerics.slope (F0 b + x_2) x_1 y else 0) * val x x_3 x_1 = corr1 b x
    refine sum_congr rfl fun p _ => sum_congr rfl fun t ht => sum_congr rfl fun a ha => ?_
    --> p : ℕ;  x✝ : p ∈ range N;  t : ℕ;  ht : t ∈ range (nF b);  a : ℕ;  ha : a ∈ range 3
    --> ⊢ ∑ x_1 ∈ range (27 * NT), (if x_1 = 27 * (F0 b + t) + 3 ^ a then Numerics.slope (F0 b + t) p a else 0) * val x x_1 p = Numerics.slope (F0 b + t) p a * val x (27 * (F0 b + t) + 3 ^ a) p
    simp [show 27 * (F0 b + t) + 3 ^ a < 27 * NT by have := p3 a ha; rw [mem_range] at ht; /-> ht : t < nF b;  this : 3 ^ a ≤ 9 -/ omega]
  have e2 : ∑ p ∈ range N, ∑ f ∈ range (27 * NT), curve b f p * val x f p = corr2 b x := by
    simp only [curve, sum_mul, sum_comm (s := range (27 * NT))]
    --> ⊢ ∑ x_1 ∈ range N, ∑ x_2 ∈ range (nF b), ∑ x_3 ∈ range 3, ∑ y ∈ range 3, ∑ x_4 ∈ range (27 * NT), (if x_4 = 27 * (F0 b + x_2) + 3 ^ x_3 + 3 ^ y then Numerics.slope (F0 b + x_2) x_1 x_3 * Numerics.slope (F0 b + x_2) x_1 y else 0) * val x x_4 x_1 = corr2 b x
    refine sum_congr rfl fun p _ => sum_congr rfl fun t ht => sum_congr rfl fun a ha => sum_congr rfl fun c hc => ?_
    --> p : ℕ;  x✝ : p ∈ range N;  t : ℕ;  ht : t ∈ range (nF b);  a : ℕ;  ha : a ∈ range 3;  c : ℕ
    --> hc : c ∈ range 3
    --> ⊢ ∑ x_1 ∈ range (27 * NT), (if x_1 = 27 * (F0 b + t) + 3 ^ a + 3 ^ c then Numerics.slope (F0 b + t) p a * Numerics.slope (F0 b + t) p c else 0) * val x x_1 p = Numerics.slope (F0 b + t) p a * Numerics.slope (F0 b + t) p c * val x (27 * (F0 b + t) + 3 ^ a + 3 ^ c) p
    simp [show 27 * (F0 b + t) + 3 ^ a + 3 ^ c < 27 * NT by have := p3 a ha; have := p3 c hc; rw [mem_range] at ht; /-> ht : t < nF b;  this✝ : 3 ^ a ≤ 9;  this : 3 ^ c ≤ 9 -/ omega]
  have e3 : ∑ p ∈ range N, ∑ f ∈ range (27 * NT), free f p * val x f p = drift x := by
    simp only [free, sum_mul, sum_comm (s := range (27 * NT))]
    --> ⊢ ∑ x_1 ∈ range N, ∑ y ∈ range (N - 1), ∑ x_2 ∈ range (27 * NT), (if x_2 = 27 * (y + 1) then moves x_1 (y + 1) else 0) * val x x_2 x_1 = drift x
    refine sum_congr rfl fun p _ => sum_congr rfl fun k hk => ?_
    --> p : ℕ;  x✝ : p ∈ range N;  k : ℕ;  hk : k ∈ range (N - 1)
    --> ⊢ ∑ x_1 ∈ range (27 * NT), (if x_1 = 27 * (k + 1) then moves p (k + 1) else 0) * val x x_1 p = moves p (k + 1) * Pf (len x p (k + 1))
    rw [mem_range] at hk; /-> hk : k < N - 1 -/ simp [show k + 1 < NT by omega, val_pole F _ _ hk]
  have e4 : ∑ p ∈ range N, ∑ f ∈ range (27 * NT), repel f p * val x f p = coul x := by
    rw [sum_eq_single_of_mem 0 (mem_range.2 N0) fun p _ n => by simp [repel, ind, n]]
    --> ⊢ ∑ f ∈ range (27 * NT), repel f 0 * val x f 0 = coul x
    simp only [repel, sum_mul, sum_comm (s := range (27 * NT))]
    --> ⊢ ∑ y ∈ range (N - 1), ∑ x_1 ∈ range (27 * NT), (if x_1 = 27 * (N + y + 1) then ↑(ind 0 0) else 0) * val x x_1 0 = coul x
    refine sum_congr rfl fun k hk => ?_
    --> k : ℕ;  hk : k ∈ range (N - 1)
    --> ⊢ ∑ x_1 ∈ range (27 * NT), (if x_1 = 27 * (N + k + 1) then ↑(ind 0 0) else 0) * val x x_1 0 = coupling * Pf (len x 0 (k + 1))
    rw [mem_range] at hk; simp [show N + k + 1 < NT by omega, val_coul F _ _ hk, ind]
  have e5 : ∑ p ∈ range N, ∑ f ∈ range (27 * NT), unit f p * val x f p = 1 := by simp [unit, ind, val_one F, N0, show 0 < NT by omega]
  rw [share, two]; simp only [sum_range_succ, sum_range_zero, zero_add, mul_zero, mul_one]
  --> ⊢ grp x (part b 0) 0 * grp x (part b 0) 1 + grp x (part b 0) 2 * grp x (part b 0) (2 + 1) = …
  rw [G 0 (by omega), G 1 (by omega), G 2 (by omega), G 3 (by omega)]
  --> ⊢ (∑ p ∈ range N, ∑ f ∈ range (27 * NT), coef (part b 0) 0 f p * val x f p) * ∑ p ∈ range N, ∑ f ∈ range (27 * NT), coef (part b 0) 1 f p * val x f p + (∑ p ∈ range N, ∑ f ∈ range (27 * NT), coef (part b 0) 2 f p * val x f p) * ∑ p ∈ range N, ∑ f ∈ range (27 * NT), coef (part b 0) 3 f p * val x f p = …
  rw [sum_congr rfl fun p hp => sum_congr rfl fun f hf => congrArg (· * val x f p) (T f hf p hp).1,
    sum_congr rfl fun p hp => sum_congr rfl fun f hf => congrArg (· * val x f p) (T f hf p hp).2.1,
    sum_congr rfl fun p hp => sum_congr rfl fun f hf => congrArg (· * val x f p) (T f hf p hp).2.2.1,
    sum_congr rfl fun p hp => sum_congr rfl fun f hf => congrArg (· * val x f p) (T f hf p hp).2.2.2]
  --> ⊢ (∑ p ∈ range N, ∑ f ∈ range (27 * NT), force b f p * val x f p) * ∑ p ∈ range N, ∑ f ∈ range (27 * NT), (force b f p + 2 * free f p) * val x f p + (∑ p ∈ range N, ∑ f ∈ range (27 * NT), (curve b f p - repel f p + level b * unit f p) * val x f p) * ∑ p ∈ range N, ∑ f ∈ range (27 * NT), unit f p * val x f p = …
  simp only [add_mul, sub_mul, sum_add_distrib, sum_sub_distrib, mul_assoc, ← mul_sum, e1, e2, e3, e4, e5, mul_one]

theorem local_sign {x} (g : Gaps x) : 0 ≤ sg b * -∑ i ∈ range N, share (rot x i) (part b 0) := by
  have z := total_zero F hb x
  --> z : ∑ k ∈ range (nparts b + 2), ∑ i ∈ range N, share (rot x i) (part b k) = 0
  rw [sum_range_succ', sum_range_succ', add_eq_zero_iff_eq_neg] at z
  --> z : ∑ k ∈ range (nparts b), ∑ i ∈ range N, share (rot x i) (part b (k + 1 + 1)) + ∑ i ∈ range N, share (rot x i) (part b (0 + 1)) = -∑ i ∈ range N, share (rot x i) (part b 0)
  rw [← z]; simp only [mul_add, mul_sum]
  --> ⊢ 0 ≤ ∑ x_1 ∈ range (nparts b), ∑ i ∈ range N, sg b * share (rot x i) (part b (x_1 + 1 + 1)) + ∑ i ∈ range N, sg b * share (rot x i) (part b (0 + 1))
  refine add_nonneg (sum_nonneg fun k hk => sum_nonneg fun i _ => ?_) (sum_nonneg fun i _ => squares_nonneg F hb _)
  --> k : ℕ;  hk : k ∈ range (nparts b);  i : ℕ;  x✝ : i ∈ range N
  --> ⊢ 0 ≤ sg b * share (rot x i) (part b (k + 1 + 1))
  obtain ⟨r, s⟩ := (F.parts b hb).2.2.2 k (mem_range.1 hk)
  --> r : part b (k + 2) < NR;  s : rsign (part b (k + 2)) = sg b
  exact s ▸ region_sound F (g.rot i) r

omit F hb in
lemma poly_deriv (l d f : ℕ) {s : ℝ} (s0 : 0 ≤ s) (c0 : 0 < shift l) : HasDerivAt (poly l d f) (poly l (d + 1) f s) s := by
  have y : HasDerivAt (fun s : ℝ => (s - l) / (s + shift l)) (1 / (l + shift l) * (1 - (s - l) / (s + shift l)) ^ 2) s :=
    (((hasDerivAt_id' s).sub_const _).fun_div ((hasDerivAt_id' s).add_const _) (by positivity)).congr_deriv (by field_simp; /-> ⊢ (s + shift l - (s - ↑l)) * (↑l + shift l) = (s + shift l - (s - ↑l)) ^ 2 -/ ring)
  refine ((HasDerivAt.fun_sum fun n _ => (y.fun_pow n).const_mul (co d f n)).const_mul _).congr_deriv ?_
  --> ⊢ (1 / (↑l + shift l)) ^ d * ∑ i ∈ range (flen f + d), co d f i * (↑i * ((s - ↑l) / (s + shift l)) ^ (i - 1) * (1 / (↑l + shift l) * (1 - (s - ↑l) / (s + shift l)) ^ 2)) = poly l (d + 1) f s
  rw [poly, pow_succ (1 / _), mul_assoc (_ ^ d)]; congr 1
  --> ⊢ … = 1 / (↑l + shift l) * ∑ n ∈ range (flen f + (d + 1)), co (d + 1) f n * ((s - ↑l) / (s + shift l)) ^ n
  generalize (s - l) / (s + shift l) = y
  --> y : ℝ
  --> ⊢ ∑ i ∈ range (flen f + d), co d f i * (↑i * y ^ (i - 1) * (1 / (↑l + shift l) * (1 - y) ^ 2)) = 1 / (↑l + shift l) * ∑ n ∈ range (flen f + (d + 1)), co (d + 1) f n * y ^ n
  have Z : ∀ n, flen f + d ≤ n → co d f n = 0 := fun n h => by rw [co, if_pos h]
  rw [sum_congr (s₁ := range (flen f + (d + 1))) rfl fun n h => by rw [co, if_neg (by rw [mem_range] at h; omega), if_neg (by omega), Nat.add_sub_cancel]]
  --> ⊢ … = 1 / (↑l + shift l) * ∑ n ∈ range (flen f + (d + 1)), (↑(n + 1) * co d f (n + 1) - ↑(2 * n) * co d f n + ↑(n - 1) * co d f (n - 1)) * y ^ n
  have K : ∀ (c : ℕ → ℝ) (M : ℕ), ∑ n ∈ range (M + 1), (((n + 1 : ℕ) : ℝ) * c (n + 1) - ((2 * n : ℕ) : ℝ) * c n + ((n - 1 : ℕ) : ℝ) * c (n - 1)) * y ^ n =
      ∑ n ∈ range M, c n * (n * y ^ (n - 1) * (1 - y) ^ 2) + M * c M * y ^ (M - 1) * (1 - 2 * y) + (M + 1) * c (M + 1) * y ^ M := fun c M => by
    --> c : ℕ → ℝ;  M : ℕ
    --> ⊢ ∑ n ∈ range (M + 1), (↑(n + 1) * c (n + 1) - ↑(2 * n) * c n + ↑(n - 1) * c (n - 1)) * y ^ n = ∑ n ∈ range M, c n * (↑n * y ^ (n - 1) * (1 - y) ^ 2) + ↑M * c M * y ^ (M - 1) * (1 - 2 * y) + (↑M + 1) * c (M + 1) * y ^ M
    induction M with
    --> ⊢ ∑ n ∈ range (0 + 1), … = ∑ n ∈ range 0, … + ↑0 * c 0 * y ^ (0 - 1) * (1 - 2 * y) + (↑0 + 1) * c (0 + 1) * y ^ 0
    | zero => simp
    --> ih : ∑ n ∈ range (M + 1), (↑(n + 1) * c (n + 1) - ↑(2 * n) * c n + ↑(n - 1) * c (n - 1)) * y ^ n = ∑ n ∈ range M, c n * (↑n * y ^ (n - 1) * (1 - y) ^ 2) + ↑M * c M * y ^ (M - 1) * (1 - 2 * y) + (↑M + 1) * c (M + 1) * y ^ M
    --> ⊢ ∑ n ∈ range (M + 1 + 1), … = ∑ n ∈ range (M + 1), … + ↑(M + 1) * c (M + 1) * y ^ (M + 1 - 1) * (1 - 2 * y) + (↑(M + 1) + 1) * c (M + 1 + 1) * y ^ (M + 1)
    | succ M ih => rw [sum_range_succ, ih, sum_range_succ]; /-> ⊢ ∑ n ∈ range M, … + ↑M * c M * y ^ (M - 1) * (1 - 2 * y) + (↑M + 1) * c (M + 1) * y ^ M + (↑(M + 1 + 1) * c (M + 1 + 1) - ↑(2 * (M + 1)) * c (M + 1) + ↑(M + 1 - 1) * c (M + 1 - 1)) * y ^ (M + 1) = ∑ x ∈ range M, c x * (↑x * y ^ (x - 1) * (1 - y) ^ 2) + c M * (↑M * y ^ (M - 1) * (1 - y) ^ 2) + … + … -/ rcases M with _ | M <;> simp <;> ring
  rw [← add_assoc, K, Z _ le_rfl, Z _ (Nat.le_succ _)]
  --> ⊢ … = 1 / (↑l + shift l) * (∑ n ∈ range (flen f + d), co d f n * (↑n * y ^ (n - 1) * (1 - y) ^ 2) + ↑(flen f + d) * 0 * y ^ (flen f + d - 1) * (1 - 2 * y) + (↑(flen f + d) + 1) * 0 * y ^ (flen f + d))
  simp only [mul_zero, zero_mul, add_zero, mul_sum]; /-> ⊢ … = ∑ i ∈ range (flen f + d), 1 / (↑l + shift l) * (co d f i * (↑i * y ^ (i - 1) * (1 - y) ^ 2)) -/ exact sum_congr rfl fun _ _ => by ring

lemma val_deriv {y : ℝ → ℕ → ℝ} {κ : ℝ} (g : Gaps (y 0)) (h : ∀ s l, HasDerivAt (fun t => len (y t) s l) (κ * moves s l) 0)
    {t} (ht : t < nF b) (p) {e} (he : e = 0 ∨ e = 1 ∨ e = 3 ∨ e = 9) : HasDerivAt (fun u => val (y u) (27 * (F0 b + t) + e) p)
      (κ * ∑ a ∈ range 3, Numerics.slope (F0 b + t) p a * val (y 0) (27 * (F0 b + t) + e + 3 ^ a) p) 0 := by
  obtain ⟨bd, sm⟩ := F.smooth b hb t ht
  --> bd : bounded (F0 b + t) = 1
  --> sm : ∀ a < 3, 0 < shift (tlen (F0 b + t) a) ∧ ∀ i < tmax (F0 b + t) a, rho (tfun (F0 b + t) a + i) = 0
  generalize F0 b + t = T at *
  --> T : ℕ;  bd : bounded T = 1
  --> sm : ∀ a < 3, 0 < shift (tlen T a) ∧ ∀ i < tmax T a, rho (tfun T a + i) = 0
  --> ⊢ HasDerivAt (fun u => val (y u) (27 * T + e) p) (κ * ∑ a ∈ range 3, Numerics.slope T p a * val (y 0) (27 * T + e + 3 ^ a) p) 0
  have D : ∀ a < 3, ∀ i < tmax T a, ∀ d, HasDerivAt (fun u => fn (tlen T a) d (tfun T a + i) (len (y u) (p + tstart T a) (tlen T a)))
      (fn (tlen T a) (d + 1) (tfun T a + i) (len (y 0) (p + tstart T a) (tlen T a)) * (κ * Numerics.slope T p a)) 0 := fun a ha i hi d => by
    --> a : ℕ;  ha : a < 3;  i : ℕ;  hi : i < tmax T a;  d : ℕ
    --> ⊢ HasDerivAt (fun u => fn (tlen T a) d (tfun T a + i) (len (y u) (p + tstart T a) (tlen T a))) (fn (tlen T a) (d + 1) (tfun T a + i) (len (y 0) (p + tstart T a) (tlen T a)) * (κ * Numerics.slope T p a)) 0
    simp only [fn, (sm a ha).2 i hi, zero_mul, add_zero]
    --> ⊢ HasDerivAt (fun u => poly (tlen T a) d (tfun T a + i) …) (poly (tlen T a) (d + 1) (tfun T a + i) … * (κ * Numerics.slope T p a)) 0
    have := (poly_deriv (tlen T a) d (tfun T a + i) (s := len (y 0) (p + tstart T a) (tlen T a)) (sum_nonneg fun _ _ => (g.pos _).le) (sm a ha).1).comp 0 (h (p + tstart T a) (tlen T a))
    --> this : HasDerivAt (poly (tlen T a) d (tfun T a + i) ∘ fun t => len (y t) (p + tstart T a) (tlen T a)) (poly (tlen T a) (d + 1) (tfun T a + i) (len (y 0) (p + tstart T a) (tlen T a)) * (κ * moves (p + tstart T a) (tlen T a))) 0
    exact this
  have q : (27 * T + e) / 27 = T := by omega
  have qa : ∀ a < 3, (27 * T + e + 3 ^ a) / 27 = T ∧ ∀ c < 3, order (27 * T + e + 3 ^ a) c = order (27 * T + e) c + if a = c then 1 else 0 := fun a ha => by
    --> a : ℕ;  ha : a < 3
    --> ⊢ (27 * T + e + 3 ^ a) / 27 = T ∧ ∀ c < 3, order (27 * T + e + 3 ^ a) c = order (27 * T + e) c + if a = c then 1 else 0
    refine ⟨by interval_cases a <;> omega, fun c hc => ?_⟩
    --> c : ℕ;  hc : c < 3
    interval_cases a <;> interval_cases c <;> norm_num [order] <;> omega
  rw [sum_congr rfl fun a ha => by rw [val, (qa a (mem_range.1 ha)).1, tval, ten_congr bd fun c hc _ _ => by rw [(qa a (mem_range.1 ha)).2 c hc]]]
  --> ⊢ HasDerivAt (fun u => val (y u) (27 * T + e) p) (κ * ∑ a ∈ range 3, Numerics.slope T p a * ten T fun c x => fn (tlen T c) (order (27 * T + e) c + if a = c then 1 else 0) (tfun T c + x) (len (y 0) (p + tstart T c) (tlen T c))) 0
  simp only [val, q, tval, ten]
  have B := fun i hi j hj => flag bd i (mem_range.1 hi) j (mem_range.1 hj)
  --> B : ∀ i ∈ range (tmax T 0), ∀ j ∈ range (tn1 T i), j < tmax T 1 ∧ tn2 T i j ≤ tmax T 2  ⊢ (long)
  refine (HasDerivAt.fun_sum fun i hi => (D 0 (by omega) i (mem_range.1 hi) _).fun_mul (HasDerivAt.fun_sum fun j hj => (D 1 (by omega) j (B i hi j hj).1 _).fun_mul
    (HasDerivAt.fun_sum fun k hk => (D 2 (by omega) k ((mem_range.1 hk).trans_le (B i hi j hj).2) _).const_mul _))).congr_deriv ?_
  simp only [sum_range_succ _ 2, sum_range_succ _ 1, sum_range_one, mul_sum, ← sum_add_distrib]
  refine sum_congr rfl fun i _ => sum_congr rfl fun j _ => sum_congr rfl fun k _ => ?_
  --> i : ℕ;  x✝² : i ∈ range (tmax T 0);  j : ℕ;  x✝¹ : j ∈ range (tn1 T i);  k : ℕ
  --> x✝ : k ∈ range (tn2 T i j)  ⊢ (long)
  norm_num; ring

lemma corr_deriv {y : ℝ → ℕ → ℝ} {κ : ℝ} (g : Gaps (y 0)) (h : ∀ s l, HasDerivAt (fun t => len (y t) s l) (κ * moves s l) 0) :
    HasDerivAt (fun u => corr b (y u)) (κ * corr1 b (y 0)) 0 ∧ HasDerivAt (fun u => corr1 b (y u)) (κ * corr2 b (y 0)) 0 := by
  constructor
  --> ⊢ HasDerivAt (fun u => corr b (y u)) (κ * corr1 b (y 0)) 0
  · refine (HasDerivAt.fun_sum fun p _ => HasDerivAt.fun_sum fun t ht => val_deriv F hb g h (mem_range.1 ht) p (.inl rfl)).congr_deriv ?_
    --> ⊢ ∑ i ∈ range N, ∑ i_1 ∈ range (nF b), κ * ∑ a ∈ range 3, Numerics.slope (F0 b + i_1) i a * val (y 0) (27 * (F0 b + i_1) + 0 + 3 ^ a) i = κ * corr1 b (y 0)
    simp only [corr1, mul_sum, add_zero]
  --> ⊢ HasDerivAt (fun u => corr1 b (y u)) (κ * corr2 b (y 0)) 0
  · have p3 : ∀ a ∈ range 3, 3 ^ a = 0 ∨ 3 ^ a = 1 ∨ 3 ^ a = 3 ∨ 3 ^ a = 9 := by decide
    refine (HasDerivAt.fun_sum fun p _ => HasDerivAt.fun_sum fun t ht => HasDerivAt.fun_sum fun a ha =>
      (val_deriv F hb g h (mem_range.1 ht) p (p3 a ha)).const_mul _).congr_deriv ?_
    --> ⊢ ∑ i ∈ range N, ∑ i_1 ∈ range (nF b), ∑ i_2 ∈ range 3, Numerics.slope (F0 b + i_1) i i_2 * (κ * ∑ a ∈ range 3, Numerics.slope (F0 b + i_1) i a * val (y 0) (27 * (F0 b + i_1) + 3 ^ i_2 + 3 ^ a) i) = κ * corr2 b (y 0)
    simp only [corr2, mul_sum, mul_assoc, mul_left_comm κ]
end

/-- The position of electron `i`, counting on around the ring, and the gaps between neighbours. -/
def pos (θ : Angles) (i : ℕ) : ℝ := N / (2 * π) * θ (Fin.ofNat electrons i) + N * (i / N : ℕ)
def gaps (θ : Angles) (i : ℕ) : ℝ := pos θ (i + 1) - pos θ i

lemma ofNat_val (i : ℕ) : (Fin.ofNat electrons i).val = i % N := rfl
lemma pos_N (θ i) : pos θ (i + N) = pos θ i + N := by
  rw [pos, pos, Nat.add_div_right _ N_pos, show Fin.ofNat electrons (i + N) = Fin.ofNat electrons i from Fin.ext (by simp only [ofNat_val, Nat.add_mod_right])]
  --> ⊢ ↑N / (2 * π) * θ (Fin.ofNat electrons i) + ↑N * ↑(i / N + 1) = ↑N / (2 * π) * θ (Fin.ofNat electrons i) + ↑N * ↑(i / N) + ↑N
  push_cast; /-> ⊢ … + ↑N * (↑(i / N) + 1) = … -/ ring
lemma len_gaps (θ s l) : len (gaps θ) s l = pos θ (s + l) - pos θ s := by
  have p : Function.Periodic (gaps θ) N := fun i => by simp only [gaps, add_right_comm i N, pos_N]; /-> i : ℕ  ⊢ pos θ (i + 1) + ↑N - (pos θ i + ↑N) = pos θ (i + 1) - pos θ i -/ ring
  simp only [len, p.map_mod_nat]; /-> ⊢ ∑ x ∈ range l, gaps θ (s + x) = pos θ (s + l) - pos θ s -/ exact sum_range_sub (fun k => pos θ (s + k)) l
lemma gaps_eq (θ) {i} (h : i < N) : ∃ a b : Fin electrons, a < b ∧ gaps θ i = N / (2 * π) * (θ b - θ a) ∨ gaps θ i = N / (2 * π) * (2 * π - (θ a - θ b)) := by
  refine ⟨Fin.ofNat electrons i, Fin.ofNat electrons (i + 1), ?_⟩
  --> ⊢ Fin.ofNat electrons i < Fin.ofNat electrons (i + 1) ∧ gaps θ i = ↑N / (2 * π) * (θ (Fin.ofNat electrons (i + 1)) - θ (Fin.ofNat electrons i)) ∨ gaps θ i = ↑N / (2 * π) * (2 * π - (θ (Fin.ofNat electrons i) - θ (Fin.ofNat electrons (i + 1))))
  rcases (show i + 1 < N ∨ i + 1 = N by omega) with l | e
  --> l : i + 1 < N
  · refine .inl ⟨by rw [Fin.lt_def, ofNat_val, ofNat_val, Nat.mod_eq_of_lt h, Nat.mod_eq_of_lt l]; omega, ?_⟩
    --> ⊢ gaps θ i = ↑N / (2 * π) * (θ (Fin.ofNat electrons (i + 1)) - θ (Fin.ofNat electrons i))
    rw [gaps, pos, pos, Nat.div_eq_of_lt h, Nat.div_eq_of_lt l]; /-> ⊢ ↑N / (2 * π) * θ (Fin.ofNat electrons (i + 1)) + ↑N * ↑0 - (↑N / (2 * π) * θ (Fin.ofNat electrons i) + ↑N * ↑0) = … -/ ring
  --> e : i + 1 = N
  · right; rw [gaps, pos, pos, Nat.div_eq_of_lt h, e, Nat.div_self N_pos]; push_cast; field_simp; /-> ⊢ ↑N * (θ (Fin.ofNat electrons N) + 2 * π - (θ (Fin.ofNat electrons i) + 2 * π * 0)) = ↑N * (2 * π - (θ (Fin.ofNat electrons i) - θ (Fin.ofNat electrons N))) -/ ring
lemma gaps_ok {θ} (h : Alc θ) : Gaps (gaps θ) := by
  have := N_pos
  --> this : 0 < N
  refine ⟨fun i hi => ?_, (sum_range_sub (pos θ) N).trans (by simpa [sub_eq_iff_eq_add'] using pos_N θ 0)⟩
  --> i : ℕ;  hi : i < N  ⊢ 0 < gaps θ i
  obtain ⟨a, b, ⟨l, e⟩ | e⟩ := gaps_eq θ hi <;> rw [e]
  --> a b : Fin electrons;  l : a < b;  e : gaps θ i = ↑N / (2 * π) * (θ b - θ a)
  --> ⊢ 0 < ↑N / (2 * π) * (θ b - θ a)
  exacts [mul_pos (by positivity) (sub_pos.2 (h.1 l)), mul_pos (by positivity) (sub_pos.2 (h.2 a b))]
lemma len_nonneg {θ} (h : AlcC θ) (s l) : 0 ≤ len (gaps θ) s l := sum_nonneg fun k _ => by
  --> ⊢ 0 ≤ gaps θ ((s + k) % N)
  obtain ⟨a, b, ⟨l, e⟩ | e⟩ := gaps_eq θ (Nat.mod_lt (s + k) N_pos) <;> rw [e]
  --> x✝ : k ∈ range l✝;  a b : Fin electrons;  l : a < b
  --> e : gaps θ ((s + k) % N) = ↑N / (2 * π) * (θ b - θ a)  ⊢ 0 ≤ ↑N / (2 * π) * (θ b - θ a)
  exacts [mul_nonneg (by positivity) (sub_nonneg.2 (h.1 l.le)), mul_nonneg (by positivity) (sub_nonneg.2 (h.2 a b))]

lemma len_deriv (θ : Angles) (i : Fin electrons) (s l) :
    HasDerivAt (fun t : ℝ => len (rot (gaps (θ + t • (Pi.single i 1 : Angles))) i) s l) (N / (2 * π) * moves s l) 0 := by
  have D : ∀ s, HasDerivAt (fun t : ℝ => pos (θ + t • (Pi.single i 1 : Angles)) (s + i)) (N / (2 * π) * ind (s % N) 0) 0 := fun s => by
    --> ⊢ HasDerivAt (fun t => pos (θ + t • Pi.single i 1) (s + ↑i)) (↑N / (2 * π) * ↑(ind (s % N) 0)) 0
    refine (((((hasDerivAt_id (0 : ℝ)).mul_const ((Pi.single i 1 : Angles) (Fin.ofNat electrons (s + i)))).const_add _).const_mul _).add_const _).congr_deriv ?_
    --> ⊢ ↑N / (2 * π) * (1 * Pi.single i 1 (Fin.ofNat electrons (s + ↑i))) = ↑N / (2 * π) * ↑(ind (s % N) 0)
    have : Fin.ofNat electrons (s + i) = i ↔ s % N = 0 := by
      have l : i.val < N := i.2
      have := Nat.mod_lt s N_pos
      --> this : s % N < N
      rw [Fin.ext_iff, ofNat_val, Nat.add_mod_eq_ite, Nat.mod_eq_of_lt l]; /-> ⊢ (if N ≤ s % N + ↑i then s % N + ↑i - N else s % N + ↑i) = ↑i ↔ s % N = 0 -/ split_ifs <;> omega
    simp only [Pi.single_apply, this, ind]; /-> ⊢ ↑N / (2 * π) * (1 * if s % N = 0 then 1 else 0) = ↑N / (2 * π) * ↑(if s % N = 0 then 1 else 0) -/ simp
  simp only [len_rot, len_gaps, add_right_comm s i]
  --> ⊢ HasDerivAt (fun t => pos (θ + t • Pi.single i 1) (s + l + ↑i) - pos (θ + t • Pi.single i 1) (s + ↑i)) (↑N / (2 * π) * moves s l) 0
  exact ((D _).fun_sub (D _)).congr_deriv (by rw [moves, mul_sub])

def ahead (θ : Angles) (i j : Fin electrons) : ℝ := 1 / sn θ i j - ct θ i j

lemma Pf_eq {θ} (a : Alc θ) (i : Fin electrons) {k} (k0 : 0 < k) (k1 : k < N) :
    Pf (len (gaps θ) i k) = kap * ahead θ i (Fin.ofNat electrons (k + i)) ∧ Pf (N - len (gaps θ) i k) = kap * ahead θ (Fin.ofNat electrons (k + i)) i := by
  have g := gaps_ok a
  --> g : Gaps (gaps θ)
  have N0 := N_pos
  --> N0 : 0 < N
  have l0 := mul_pos kap_pos (g.len_pos i k0)
  --> l0 : 0 < kap * len (gaps θ) (↑i) k
  have l1 : kap * len (gaps θ) i k < π / 2 := by
    rw [← kap_N]; refine mul_lt_mul_of_pos_left ?_ kap_pos
    --> ⊢ len (gaps θ) (↑i) k < ↑N
    have := g.len_pos (i + k) (l := N - k) (by omega)
    --> this : 0 < len (gaps θ) (↑i + k) (N - k)
    rw [len_gaps, show i + k + (N - k) = i + N by omega, pos_N] at this; rw [len_gaps]; /-> this : 0 < pos θ ↑i + ↑N - pos θ (↑i + k)  ⊢ pos θ (↑i + k) - pos θ ↑i < ↑N -/ linarith
  have e : 2 * (kap * len (gaps θ) i k) = -((θ i - θ (Fin.ofNat electrons (k + i))) / 2) + ((k + i) / N : ℕ) * π := by
    rw [len_gaps, pos, pos, Nat.div_eq_of_lt (show i.val < N from i.2), Fin.ofNat_val_eq_self, add_comm i.val, kap]; push_cast; field_simp; /-> ⊢ θ (Fin.ofNat electrons (k + ↑i)) + 2 * π * ↑((k + ↑i) / N) - (θ i + 2 * π * 0) = -… + 2 * π * ↑((k + ↑i) / N) -/ ring
  rw [Pf, Pf, mul_sub, kap_N, cos_pi_div_two_sub, sin_pi_div_two_sub, ahead, ahead, sn_comm θ _ i, ct_swap θ i]
  --> ⊢ kap * (cos (kap * len (gaps θ) (↑i) k) / sin (kap * len (gaps θ) (↑i) k)) = kap * (1 / sn θ i (Fin.ofNat electrons (k + ↑i)) - ct θ i (Fin.ofNat electrons (k + ↑i))) ∧ kap * (sin (kap * len (gaps θ) (↑i) k) / cos (kap * len (gaps θ) (↑i) k)) = kap * (1 / sn θ i (Fin.ofNat electrons (k + ↑i)) - -ct θ i (Fin.ofNat electrons (k + ↑i)))
  generalize kap * len (gaps θ) i k = u at *
  --> u : ℝ;  l0 : 0 < u;  l1 : u < π / 2
  --> e : 2 * u = -((θ i - θ (Fin.ofNat electrons (k + ↑i))) / 2) + ↑((k + ↑i) / N) * π
  --> ⊢ kap * (cos u / sin u) = … ∧ kap * (sin u / cos u) = …
  have s := sin_pos_of_pos_of_lt_pi l0 (by linarith)
  --> s : 0 < sin u
  have c := cos_pos_of_mem_Ioo ⟨by linarith, l1⟩
  --> c : 0 < cos u
  have e1 : sn θ i (Fin.ofNat electrons (k + i)) = |sin (2 * u)| := by rw [e, sin_add_nat_mul_pi, abs_mul, abs_pow, sin_neg, abs_neg, abs_neg, abs_one, one_pow, one_mul, sn]
  have e2 : ct θ i (Fin.ofNat electrons (k + i)) = -(cos (2 * u) / sin (2 * u)) := by
    rw [e, sin_add_nat_mul_pi, cos_add_nat_mul_pi, mul_div_mul_left _ _ (by simp), sin_neg, cos_neg, div_neg, neg_neg, ct]
  rw [e1, e2, sin_two_mul, abs_of_pos (by positivity), cos_two_mul]
  --> ⊢ kap * (cos u / sin u) = kap * (1 / (2 * sin u * cos u) - -((2 * cos u ^ 2 - 1) / (2 * sin u * cos u))) ∧ kap * (sin u / cos u) = kap * (1 / (2 * sin u * cos u) - - -((2 * cos u ^ 2 - 1) / (2 * sin u * cos u)))
  constructor <;> congr 1 <;> field_simp <;> linarith [sin_sq_add_cos_sq u]

lemma sum_others (i : Fin electrons) (f : Fin electrons → ℝ) (z : f i = 0) : ∑ k ∈ range (N - 1), f (Fin.ofNat electrons (k + 1 + i)) = ∑ j, f j := by
  have a := sum_shift (f := fun k => f (Fin.ofNat electrons k)) (fun k => congrArg f (Fin.ext (by simp only [ofNat_val, Nat.add_mod_right]))) i
  --> a : ∑ i_1 ∈ range N, f (Fin.ofNat electrons (i_1 + ↑i)) = ∑ i ∈ range N, f (Fin.ofNat electrons i)
  conv_lhs at a => rw [← Nat.sub_add_cancel N_pos, sum_range_succ', zero_add, Fin.ofNat_val_eq_self, z, add_zero]
  --> a : ∑ k ∈ range (N - Nat.succ 0), f (Fin.ofNat electrons (k + 1 + ↑i)) = ∑ i ∈ range N, f (Fin.ofNat electrons i)
  rw [a, N_eq, Finset.sum_range]; /-> ⊢ ∑ i, f (Fin.ofNat electrons ↑i) = ∑ j, f j -/ simp only [Fin.ofNat_val_eq_self]

lemma coul_eq {θ} (a : Alc θ) : ∑ i : Fin electrons, coul (rot (gaps θ) i) = coupling * kap * (4 * radius * potential θ) := by
  have R := radius_pos
  --> R : 0 < radius
  have e : ∀ i : Fin electrons, coul (rot (gaps θ) i) = coupling * kap * ∑ j, ahead θ i j := fun i => by
    --> i : Fin electrons  ⊢ coul (rot (gaps θ) ↑i) = coupling * kap * ∑ j, ahead θ i j
    rw [← sum_others i _ (by simp [ahead, sn, ct]), mul_sum]
    --> ⊢ coul (rot (gaps θ) ↑i) = ∑ i_1 ∈ range (N - 1), coupling * kap * ahead θ i (Fin.ofNat electrons (i_1 + 1 + ↑i))
    exact sum_congr rfl fun k h => by rw [len_rot, zero_add, (Pf_eq a i (by omega) (by rw [mem_range] at h; omega)).1, mul_assoc]
  have z : ∑ i, ∑ j, ct θ i j = -∑ i, ∑ j, ct θ i j := by
    conv_lhs => rw [sum_comm]
    --> ⊢ ∑ y, ∑ x, ct θ x y = -∑ i, ∑ j, ct θ i j
    simp only [← sum_neg_distrib, ← ct_swap]
  simp only [e, ← mul_sum, ahead, sum_sub_distrib, pot_eq, ← one_div_mul_one_div (2 * radius)]
  --> ⊢ coupling * kap * (∑ x, ∑ x_1, 1 / sn θ x x_1 - ∑ x, ∑ x_1, ct θ x x_1) = coupling * kap * (4 * radius * ((1 / (2 * radius) * ∑ i, ∑ i_1, 1 / sn θ i i_1) / 2))
  rw [show ∑ i, ∑ j, ct θ i j = 0 by linarith]; field_simp; /-> ⊢ coupling * kap * (∑ x, ∑ x_1, 1 / sn θ x x_1 - 0) * 2 ^ 2 = (coupling * kap * ∑ x, ∑ x_1, 1 / sn θ x x_1) * 4 -/ ring

lemma drift_eq {θ} (a : Alc θ) (i : Fin electrons) : drift (rot (gaps θ) i) = 4 * kap * free1 i θ := by
  have e : ∀ k ∈ range (N - 1), ∑ p ∈ range N, moves p (k + 1) * Pf (len (rot (gaps θ) i) p (k + 1)) =
      Pf (N - len (gaps θ) i (N - 1 - 1 - k + 1)) - Pf (len (gaps θ) i (k + 1)) := fun k h => by
    --> k : ℕ;  h : k ∈ range (N - 1)
    --> ⊢ ∑ p ∈ range N, moves p (k + 1) * Pf (len (rot (gaps θ) ↑i) p (k + 1)) = Pf (↑N - len (gaps θ) (↑i) (N - 1 - 1 - k + 1)) - Pf (len (gaps θ) (↑i) (k + 1))
    rw [mem_range] at h
    --> h : k < N - 1
    have m : ∀ p ∈ range N, moves p (k + 1) = (if p = N - (k + 1) then 1 else 0) - if p = 0 then 1 else 0 := fun p hp => by
      --> p : ℕ;  hp : p ∈ range N
      --> ⊢ moves p (k + 1) = (if p = N - (k + 1) then 1 else 0) - if p = 0 then 1 else 0
      rw [mem_range] at hp
      --> hp : p < N
      have : (p + (k + 1)) % N = 0 ↔ p = N - (k + 1) := by
        have a : k + 1 < N := by omega
        have b := k.succ_pos
        --> b : 0 < k.succ
        rw [Nat.add_mod_eq_ite, Nat.mod_eq_of_lt hp, Nat.mod_eq_of_lt a, eq_tsub_iff_add_eq_of_le a.le]; /-> ⊢ (if N ≤ p + (k + 1) then p + (k + 1) - N else p + (k + 1)) = 0 ↔ p + (k + 1) = N -/ split_ifs <;> constructor <;> intro _ <;> first | omega | contradiction
      simp [moves, ind, this, Nat.mod_eq_of_lt hp]
    rw [sum_congr rfl fun p hp => by rw [m p hp]]
    --> ⊢ ∑ p ∈ range N, ((if p = N - (k + 1) then 1 else 0) - if p = 0 then 1 else 0) * … = …
    simp only [sub_mul, sum_sub_distrib, ite_mul, one_mul, zero_mul, sum_ite_eq', mem_range, N_pos, show N - (k + 1) < N by omega, if_true, len_rot, zero_add]
    --> ⊢ Pf (len (gaps θ) (N - (k + 1) + ↑i) (k + 1)) - Pf (len (gaps θ) (↑i) (k + 1)) = …
    congr 2
    --> ⊢ len (gaps θ) (N - (k + 1) + ↑i) (k + 1) = ↑N - len (gaps θ) (↑i) (N - 1 - 1 - k + 1)
    rw [len_gaps, len_gaps, show N - (k + 1) + i + (k + 1) = i + N by omega, pos_N, show i + (N - 1 - 1 - k + 1) = N - (k + 1) + i by omega]; /-> ⊢ pos θ ↑i + ↑N - pos θ (N - (k + 1) + ↑i) = ↑N - (pos θ (N - (k + 1) + ↑i) - pos θ ↑i) -/ ring
  rw [drift, sum_comm, sum_congr rfl e, sum_sub_distrib, sum_range_reflect (fun k => Pf (N - len (gaps θ) i (k + 1))), ← sum_sub_distrib,
    free1, ← sum_others i _ (by simp [ct]), sum_div, mul_sum]
  --> ⊢ ∑ x ∈ range (N - 1), (Pf (↑N - len (gaps θ) (↑i) (x + 1)) - Pf (len (gaps θ) (↑i) (x + 1))) = ∑ i_1 ∈ range (N - 1), 4 * kap * (ct θ i (Fin.ofNat electrons (i_1 + 1 + ↑i)) / 2)
  refine sum_congr rfl fun k h => ?_
  --> k : ℕ;  h : k ∈ range (N - 1)
  --> ⊢ Pf (↑N - len (gaps θ) (↑i) (k + 1)) - Pf (len (gaps θ) (↑i) (k + 1)) = 4 * kap * (ct θ i (Fin.ofNat electrons (k + 1 + ↑i)) / 2)
  obtain ⟨x, y⟩ := Pf_eq a i (k := k + 1) (by omega) (by rw [mem_range] at h; /-> h : k < N - 1  ⊢ k + 1 < N -/ omega)
  --> x : Pf (len (gaps θ) (↑i) (k + 1)) = kap * ahead θ i (Fin.ofNat electrons (k + 1 + ↑i))
  --> y : Pf (↑N - len (gaps θ) (↑i) (k + 1)) = kap * ahead θ (Fin.ofNat electrons (k + 1 + ↑i)) i
  rw [x, y, ahead, ahead, sn_comm, ct_swap θ i]; /-> ⊢ kap * (1 / sn θ i (Fin.ofNat electrons (k + 1 + ↑i)) - -…) - kap * (1 / sn θ i (Fin.ofNat electrons (k + 1 + ↑i)) - ct θ i (Fin.ofNat electrons (k + 1 + ↑i))) = 4 * kap * (ct θ i (Fin.ofNat electrons (k + 1 + ↑i)) / 2) -/ ring

/-- The trial function of certificate `b`. -/
def phi (b : ℕ) (θ : Angles) : ℝ := vand θ * exp (corr b (gaps θ))

theorem trial (F : Fx) {b} (hb : b < NB) : Trial (phi b) (sg b) (energy b) := by
  have D := fun (i : Fin electrons) (θ : Angles) (a : Alc θ) =>
    corr_deriv F hb (y := fun t => rot (gaps (θ + t • (Pi.single i 1 : Angles))) i) (by simpa using (gaps_ok a).rot i) (len_deriv θ i)
  --> D : ∀ (i : Fin electrons) (θ : Angles), Alc θ → HasDerivAt (fun u => corr b (rot (gaps (θ + u • Pi.single i 1)) ↑i)) (↑N / (2 * π) * corr1 b (rot (gaps (θ + 0 • Pi.single i 1)) ↑i)) 0 ∧ HasDerivAt (fun u => corr1 b (rot (gaps (θ + u • Pi.single i 1)) ↑i)) (↑N / (2 * π) * corr2 b (rot (gaps (θ + 0 • Pi.single i 1)) ↑i)) 0
  simp only [zero_smul, add_zero, corr_rot] at D
  --> D : ∀ (i : Fin electrons) (θ : Angles), Alc θ → HasDerivAt (fun u => corr b (gaps (θ + u • Pi.single i 1))) (↑N / (2 * π) * corr1 b (rot (gaps θ) ↑i)) 0 ∧ HasDerivAt … (↑N / (2 * π) * corr2 b (rot (gaps θ) ↑i)) 0
  refine trial_of_log (L := fun θ => free0 θ + corr b (gaps θ)) (L1 := fun i θ => free1 i θ + N / (2 * π) * corr1 b (rot (gaps θ) i))
    (L2 := fun i θ => free2 i θ + N / (2 * π) * (N / (2 * π) * corr2 b (rot (gaps θ) i))) (fun θ c => ?_) (fun θ a => ?_)
    (fun θ a => by rw [phi, vand_exp a, exp_add]) (fun i θ a => (ld_free0 a.good i).fun_add (D i θ a).1)
    (fun i θ a => (ld_free1 a.good i).fun_add ((D i θ a).2.const_mul _)) fun θ a => ?_
  --> θ : Angles;  c : AlcC θ  ⊢ ContDiffAt ℝ (↑⊤) (phi b) θ
  · refine vand_smooth.contDiffAt.mul (ContDiffAt.exp (ContDiffAt.sum fun p _ => ContDiffAt.sum fun t ht => ?_))
    --> p : ℕ;  x✝ : p ∈ range N;  t : ℕ;  ht : t ∈ range (nF b)
    --> ⊢ ContDiffAt ℝ (↑⊤) (fun x => val (gaps x) (27 * (F0 b + t)) p) θ
    obtain ⟨bd, sm⟩ := F.smooth b hb t (mem_range.1 ht)
    --> bd : bounded (F0 b + t) = 1
    --> sm : ∀ a < 3, 0 < shift (tlen (F0 b + t) a) ∧ ∀ i < tmax (F0 b + t) a, rho (tfun (F0 b + t) a + i) = 0
    generalize F0 b + t = T at *
    --> T : ℕ;  bd : bounded T = 1
    --> sm : ∀ a < 3, 0 < shift (tlen T a) ∧ ∀ i < tmax T a, rho (tfun T a + i) = 0
    --> ⊢ ContDiffAt ℝ (↑⊤) (fun x => val (gaps x) (27 * T) p) θ
    have S : ∀ a < 3, ∀ i < tmax T a, ∀ d s, ContDiffAt ℝ (⊤ : ℕ∞) (fun θ => fn (tlen T a) d (tfun T a + i) (len (gaps θ) s (tlen T a))) θ := fun a ha i hi d s => by
      --> a : ℕ;  ha : a < 3;  i : ℕ;  hi : i < tmax T a;  d s : ℕ
      --> ⊢ ContDiffAt ℝ (↑⊤) (fun θ => fn (tlen T a) d (tfun T a + i) (len (gaps θ) s (tlen T a))) θ
      have l : ContDiffAt ℝ (⊤ : ℕ∞) (fun θ => len (gaps θ) s (tlen T a)) θ := by simp only [len_gaps, pos]; /-> ⊢ ContDiffAt ℝ (↑⊤) (fun θ => ↑N / (2 * π) * θ (Fin.ofNat electrons (s + tlen T a)) + ↑N * ↑((s + tlen T a) / N) - (↑N / (2 * π) * θ (Fin.ofNat electrons s) + ↑N * ↑(s / N))) θ -/ fun_prop
      simp only [fn, poly, (sm a ha).2 i hi, zero_mul, add_zero]
      --> ⊢ ContDiffAt ℝ (↑⊤) (fun θ => (1 / (↑(tlen T a) + shift (tlen T a))) ^ d * ∑ n ∈ range (flen (tfun T a + i) + d), co d (tfun T a + i) n * ((len (gaps θ) s (tlen T a) - ↑(tlen T a)) / (len (gaps θ) s (tlen T a) + shift (tlen T a))) ^ n) θ
      exact contDiffAt_const.mul (ContDiffAt.sum fun n _ => contDiffAt_const.mul (((l.sub contDiffAt_const).fun_div (l.add contDiffAt_const)
        (add_pos_of_nonneg_of_pos (len_nonneg c _ _) (sm a ha).1).ne').pow n))
    have B := fun i hi j hj => flag bd i (mem_range.1 hi) j (mem_range.1 hj)
    --> B : ∀ i ∈ range (tmax T 0), ∀ j ∈ range (tn1 T i), j < tmax T 1 ∧ tn2 T i j ≤ tmax T 2
    simp only [val, show 27 * T / 27 = T by omega, tval, ten]
    exact ContDiffAt.sum fun i hi => (S 0 (by omega) i (mem_range.1 hi) _ _).mul (ContDiffAt.sum fun j hj => (S 1 (by omega) j (B i hi j hj).1 _ _).mul
      (ContDiffAt.sum fun k hk => contDiffAt_const.mul (S 2 (by omega) k ((mem_range.1 hk).trans_le (B i hi j hj).2) _ _)))
  --> θ : Angles;  a : ℝ  ⊢ (phi b fun i => θ i + a) = phi b θ
  · have : gaps (fun i => θ i + a) = gaps θ := by ext i; simp only [gaps, pos]; /-> i : ℕ  ⊢ ↑N / (2 * π) * (θ (Fin.ofNat electrons (i + 1)) + a) + ↑N * ↑((i + 1) / N) - (↑N / (2 * π) * (θ (Fin.ofNat electrons i) + a) + ↑N * ↑(i / N)) = ↑N / (2 * π) * θ (Fin.ofNat electrons (i + 1)) + ↑N * ↑((i + 1) / N) - (↑N / (2 * π) * θ (Fin.ofNat electrons i) + ↑N * ↑(i / N)) -/ ring
    simp only [phi, this, vand, add_sub_add_right_eq_sub]
  --> θ : Angles;  a : Alc θ
  --> ⊢ 0 ≤ sg b * ((-∑ i, (free2 i θ + ↑N / (2 * π) * (↑N / (2 * π) * corr2 b (rot (gaps θ) ↑i)) + (free1 i θ + ↑N / (2 * π) * corr1 b (rot (gaps θ) ↑i)) ^ 2)) / (2 * radius ^ 2) + potential θ - energy b)
  · have R := radius_pos
    --> R : 0 < radius
    have N0 := N_pos
    --> N0 : 0 < N
    have h := local_sign F hb (gaps_ok a)
    --> h : 0 ≤ sg b * -∑ i ∈ range N, share (rot (gaps θ) i) (part b 0)
    have e : ∑ i ∈ range N, share (rot (gaps θ) i) (part b 0) = ∑ i : Fin electrons, share (rot (gaps θ) i) (part b 0) := Finset.sum_range _
    have q : ∀ i : Fin electrons, free2 i θ + N / (2 * π) * (N / (2 * π) * corr2 b (rot (gaps θ) i)) + (free1 i θ + N / (2 * π) * corr1 b (rot (gaps θ) i)) ^ 2 =
        (free2 i θ + free1 i θ ^ 2) + (N / (2 * π)) ^ 2 * (share (rot (gaps θ) i) (part b 0) + coul (rot (gaps θ) i) - level b) := fun i => by
      --> i : Fin electrons
      --> ⊢ … + … = free2 i θ + free1 i θ ^ 2 + (↑N / (2 * π)) ^ 2 * (share (rot (gaps θ) ↑i) (part b 0) + coul (rot (gaps θ) ↑i) - level b)
      rw [share_target F hb, drift_eq a, kap]; push_cast; field_simp; /-> ⊢ free2 i θ * 2 ^ 2 * π ^ 2 + ↑N ^ 2 * corr2 b (rot (gaps θ) ↑i) + (2 * π * free1 i θ + ↑N * corr1 b (rot (gaps θ) ↑i)) ^ 2 = 2 ^ 2 * π ^ 2 * (free2 i θ + free1 i θ ^ 2) + ↑N * (corr1 b (rot (gaps θ) ↑i) * (↑N * corr1 b (rot (gaps θ) ↑i) + π * free1 i θ * 4) + ↑N * (corr2 b (rot (gaps θ) ↑i) - coul (rot (gaps θ) ↑i) + level b) + ↑N * coul (rot (gaps θ) ↑i) - ↑N * level b) -/ ring
    have c : coupling = 4 * π * radius / N := by unfold coupling radius; /-> ⊢ 4 * π * 15 / ↑N = 4 * π * 15 / ↑N -/ norm_num
    refine (mul_nonneg h (show 0 ≤ (N / (2 * π)) ^ 2 / (2 * radius ^ 2) by positivity)).trans_eq ?_
    --> ⊢ (sg b * -∑ i ∈ range N, share (rot (gaps θ) i) (part b 0)) * ((↑N / (2 * π)) ^ 2 / (2 * radius ^ 2)) = …
    have E : energy b = (N * ((N : ℝ) ^ 2 - 1) / 12 + (N / (2 * π)) ^ 2 * (N * level b)) / (2 * radius ^ 2) := by unfold energy radius; /-> ⊢ … / (2 * 15 ^ 2) = (↑N * (↑N ^ 2 - 1) / 12 + (↑N / (2 * π)) ^ 2 * (↑N * level b)) / (2 * 15 ^ 2) -/ norm_num
    simp only [q]
    --> ⊢ … = sg b * ((-∑ x, (free2 x θ + free1 x θ ^ 2 + (↑N / (2 * π)) ^ 2 * (share (rot (gaps θ) ↑x) (part b 0) + coul (rot (gaps θ) ↑x) - level b))) / (2 * radius ^ 2) + potential θ - energy b)
    rw [e, sum_add_distrib, free_energy a.good, ← mul_sum, sum_sub_distrib, sum_add_distrib, coul_eq a, E, c, kap, sum_const, card_univ, Fintype.card_fin, nsmul_eq_mul,
      show (electrons : ℝ) = N from rfl]
    --> ⊢ (sg b * -∑ i, share (rot (gaps θ) ↑i) (part b 0)) * … = sg b * (-(-(↑N * (↑N ^ 2 - 1) / 12) + (↑N / (2 * π)) ^ 2 * (∑ x, share (rot (gaps θ) ↑x) (part b 0) + 4 * π * radius / ↑N * (π / ↑(2 * N)) * (4 * radius * potential θ) - ↑N * level b)) / (2 * radius ^ 2) + potential θ - (↑N * (↑N ^ 2 - 1) / 12 + (↑N / (2 * π)) ^ 2 * (↑N * level b)) / (2 * radius ^ 2))
    generalize ∑ i : Fin electrons, share (rot (gaps θ) i) (part b 0) = S
    --> S : ℝ
    --> ⊢ sg b * -S * … = sg b * (-(-(↑N * (↑N ^ 2 - 1) / 12) + (↑N / (2 * π)) ^ 2 * (S + … - ↑N * level b)) / (2 * radius ^ 2) + potential θ - …)
    push_cast; field_simp; /-> ⊢ -(sg b * S * ↑N ^ 2 * 2 * 12) = sg b * (-(-(↑N * 2 ^ 3 * π ^ 2 * (↑N ^ 2 - 1)) + 12 * (S * ↑N ^ 2 * 2 + π ^ 2 * radius ^ 2 * 4 ^ 2 * potential θ - ↑N ^ 3 * 2 * level b)) + 2 ^ 4 * π ^ 2 * radius ^ 2 * 12 * potential θ - ↑N * 2 * (2 ^ 2 * π ^ 2 * (↑N ^ 2 - 1) + ↑N ^ 2 * 12 * level b)) -/ ring

lemma claim_mono {a b} (h : Claim b) (l : a ≤ b) : Claim a := fun ψ s p n =>
  (mul_le_mul_of_nonneg_right l (MeasureTheory.integral_nonneg fun _ => sq_nonneg _)).trans (h ψ s p n)

theorem lower (F : Fx) {a} (l : a ≤ energy 0) : Claim a :=
  claim_mono (Trial.lower (Φ := phi 0) (by simpa [sg] using trial F (b := 0) (by decide))) l

theorem upper (F : Fx) (two : 1 < NB) (odd : Odd electrons) {a} (l : NB = 1 ∨ energy 1 < a) : ¬Claim a :=
  Trial.upper (Φ := phi 1) (by simpa [sg] using trial F two) (fun θ g => by rw [phi, not_not.1 (mt vand_ne.1 g), zero_mul]) odd (l.resolve_left two.ne')

end Cert
end

theorem main : Facts → Claim (2.305877000101056779) ∧ ¬Claim (2.305879206632268250) :=
  fun h => ⟨Cert.lower h.fx h.fx.low, Cert.upper h.fx (by decide) (by decide) h.fx.high⟩
```
